# An atom in the limit of an infinite magnetic field: bounds proved in Lean

## Problem

I want a rigorous lower bound on the ground-state energy of a one-dimensional atom with delta-function forces, H = ∑ (-(∂/∂z)²/2 - Z δ(z)) plus δ(z - z') for each pair, with eight electrons and Z = 8. Baumgartner, Solovej and Yngvason showed that a real atom, here oxygen, turns into this one as a magnetic field B becomes infinite: its energy in hartree, divided by (ln B)², tends to this number. The electrons' motion across the field takes care of the Pauli principle, so the wavefunction along it need have no symmetry. The known value, from my own diffusion Monte Carlo calculation, is -162.363.

## Result

The exact value is between -162.3606901590284403325977489655 and -162.3606901590284403325977434084. The bounds differ by 3.4e-26 of the size of the lower one. The known value quoted above is only approximate.

## The claim in Lean 4

```lean
import Mathlib

open MeasureTheory

/-- The number of electrons, which is at least one. -/
abbrev electrons : ℕ := 8

/-- The charge of the nucleus. -/
noncomputable def charge : ℝ := 8

noncomputable def kinetic {N : ℕ} (ψ : (Fin N → ℝ) → ℝ) : ℝ :=
  ∫ z, ∑ i, fderiv ℝ ψ z (Pi.single i 1) ^ 2 / 2

/-- The mean of `∑ δ(z i)`. In each term, electron `i` is at the nucleus and the others are at `z`. -/
noncomputable def atNucleus {n : ℕ} (ψ : (Fin (n + 1) → ℝ) → ℝ) : ℝ :=
  ∑ i : Fin (n + 1), ∫ z : Fin n → ℝ, ψ (Fin.insertNth i 0 z) ^ 2

/-- The mean of the electrons' repulsion. In each term, electron `i` is at the same point as one of
the others, which are at `z`. The sum has each pair twice. -/
noncomputable def repulsion {n : ℕ} (ψ : (Fin (n + 1) → ℝ) → ℝ) : ℝ :=
  (∑ i : Fin (n + 1), ∑ j : Fin n, ∫ z : Fin n → ℝ, ψ (Fin.insertNth i (z j) z) ^ 2) / 2

/-- Every state, of any symmetry, has energy at least `bound`. -/
def Claim (bound : ℝ) : Prop :=
  ∀ n : ℕ, n + 1 = electrons →
    ∀ ψ : (Fin (n + 1) → ℝ) → ℝ, ContDiff ℝ (⊤ : ℕ∞) ψ → HasCompactSupport ψ →
      bound * ∫ z, ψ z ^ 2 ≤ kinetic ψ - charge * atNucleus ψ + repulsion ψ
```

## Numerical facts

These assertions were checked in ball arithmetic. The proof assumes them, as the proposition `Facts` about exact real numbers, with their definitions in the namespace `Numerics`. A body of `...` stands for an array in the certificate.

```python
bits = 128
n = 7
N = n + 1
Z = 8 / 1
lower = real(-162.3606901590284403325977489655)
upper = real(-162.3606901590284403325977434084)
shift = -2 * lower
alpha = real(0.0173)
beta = real(0.1173)
gamma = real(1.462689629237271304)
guide = real(324.721380318056880665195497892279978691)
k0 = 4
Zg = (Z + beta / 2) / (1 - alpha)
eg = (shift - gamma) / (1 - alpha)

# ---- The sector inequalities: 2 H(Zg) + eg >= 0, if the overlap in sector k0 vanishes. ----
# Q(m, j) is the decay rate in the j-th gap from the outside, on a side with m particles.
def Q(m: Nat, j: Nat) -> Real: ...
def theta(m: Nat, j: Nat) -> Real: ...
def lam(k: Nat) -> Real: ...
def X(k: Nat) -> Real: ...
def Y(k: Nat) -> Real: ...

def gram(a: Nat, b: Nat, m: Nat) -> Real:
    return prod(Q(a, j + 1) + Q(b, j + 1) for j in range(m))
def depth(m: Nat) -> Real:
    return sum((Q(m, j + 1) - Q(m, j)) ** 2 for j in range(m))
def norm2(k: Nat) -> Real:
    return gram(k, k, k) * gram(N - k, N - k, N - k)
def spare(k: Nat, m: Nat) -> Real:
    return Q(m + 1, m + 1) - Q(m + 1, m) + (Q(k + 1, k + 1) - Q(k + 1, k)) - 2 * Zg

# Nearly the inverse of the Gram matrix of the two exponentials on a wall. Any numbers would be sound.
def inverse(k: Nat, m: Nat, i: Nat) -> Real:
    g1 = gram(m + 1, m + 1, m) * gram(k, k, k)
    g2 = gram(m + 1, m, m) * gram(k, k + 1, k)
    g3 = gram(m, m, m) * gram(k + 1, k + 1, k)
    d = 1.000000001
    return (d * g1 if i == 0 else -g1 * g3 / g2 if i == 1 else d * g3) / (d * d - g1 * g3 / g2 ** 2)

def unit(i: Nat, j: Nat) -> Real:
    return real(1) if i == j else real(0)

def wall(k: Nat, m: Nat, i: Nat, j: Nat) -> Real:
    def s(a: Nat) -> Real:
        return unit(a, 0) - 2 * Q(m + 1, m + 1) * unit(a, 2)
    def t(a: Nat) -> Real:
        return unit(a, 1) - 2 * Q(k + 1, k + 1) * unit(a, 3)
    def x(a: Nat) -> Real:
        return inverse(k, m, 0) * unit(a, 0) + inverse(k, m, 1) * unit(a, 1)
    def y(a: Nat) -> Real:
        return inverse(k, m, 1) * unit(a, 0) + inverse(k, m, 2) * unit(a, 1)
    return (norm2(k) * (theta(m + 1, m + 1) * s(i) * s(j) - X(k) * unit(i, 2) * unit(j, 2))
        + norm2(k + 1) * (theta(k + 1, k + 1) * t(i) * t(j) - Y(k + 1) * unit(i, 3) * unit(j, 3))
        + spare(k, m) * (2 * (x(i) * unit(j, 0) + y(i) * unit(j, 1))
            - x(i) * x(j) / (gram(m + 1, m + 1, m) * gram(k, k, k))
            - 2 * x(i) * y(j) / (gram(m + 1, m, m) * gram(k, k + 1, k))
            - y(i) * y(j) / (gram(m, m, m) * gram(k + 1, k + 1, k))))

assert (
    (X(N) == 0 and Y(0) == 0)
    and all(
        Q(k, 0) == 0 and 0 <= lam(k) and lam(N - k) == lam(k)
        and all(
            0 < Q(k, j + 1) and 0 < theta(k, j + 1)
            and (j == 0 or Q(k, j + 1) - Q(k, j) <= Q(k, j) - Q(k, j - 1) + 1)
            and (2 * Q(k, j + 1) * theta(k, j + 1)) ** 2
            <= (1 if j == 0 else theta(k, j) / (1 + theta(k, j))) * (4 * Q(k, j + 1) ** 2 * theta(k, j + 1) - lam(k))
            for j in range(k))
        and depth(k) + depth(N - k) - eg <= lam(k)
        and (k == k0 or depth(k) + depth(N - k) - eg <= X(k) + Y(k))
        for k in range(N + 1))
    and all(0 <= spare(k, n - k) and psd(4, lambda i, j: wall(k, n - k, i, j)) for k in range(N)))

# ---- Indexing and decompression. The proof assumes nothing about this part: it is all checked below. ----
def pole(j: Nat) -> Nat: ...
def children(a: Nat) -> Nat: ...
def sizes(i: Nat) -> Nat: ...
def stream(i: Nat) -> Nat: ...
def raw(i: Nat) -> Nat: ...
def frequency(kind: Nat, c: Nat, s: Nat) -> Nat: ...
def level(kind: Nat, a: Nat) -> Nat: ...
def lognorm(kind: Nat, q: Nat, c: Nat) -> Nat: ...
def logstiff(kind: Nat, q: Nat, l: Nat) -> Nat: ...
def logsize(kind: Nat, q: Nat, c: Nat) -> Nat: ...
def predictor(kind: Nat, q: Nat, c: Nat, h: Nat) -> Nat: ...
def power(r: Nat) -> Nat: ...

p = sizes(0)
firstV = sizes(1)
firstP = sizes(2)
nodes = sizes(3)

@table(64)
def two(k: Nat) -> Nat:
    return 2 ** k

# A pattern is a nonincreasing list of modes. They form a tree, numbered breadth first.
@table(firstP + 1)
def first(a: Nat) -> Nat:
    return 1 if a == 0 else first(a - 1) + children(a - 1)
@table(nodes)
def parent(a: Nat) -> Nat:
    b = 0 if a == 0 else parent(a - 1)
    return b + 1 if a == first(b + 1) else b
@table(nodes)
def last(a: Nat) -> Nat:
    return a - first(parent(a))
# The length of the last run of equal modes, and the pattern without that run.
@table(nodes)
def run(a: Nat) -> Nat:
    return (run(parent(a)) + 1 if last(parent(a)) == last(a) else 1) if parent(a) < a else 0
@table(nodes)
def before(a: Nat) -> Nat:
    return (before(parent(a)) if 1 < run(a) else parent(a)) if parent(a) < a else 0
# A configuration is a pattern, and how many particles of each run are on the left.
@table(nodes)
def size(a: Nat) -> Nat:
    return size(before(a)) * (run(a) + 1) if before(a) < a else 1
@table(nodes + 1)
def offset(a: Nat) -> Nat:
    return 0 if a == 0 else 0 if a <= firstV else offset(a - 1) + size(a - 1)
M1 = offset(firstP)
M = offset(nodes) - M1
@table(M1 + M)
def pattern(g: Nat) -> Nat:
    a = firstV if g == 0 else pattern(g - 1)
    return a + 1 if g == offset(a + 1) else a

def above(a: Nat, k: Nat) -> Nat:
    return a if k == 0 else above(parent(a), k - 1)
@table(nodes - firstV, N)
def prefix(a: Nat, t: Nat) -> Nat:
    return above(firstV + a, (n if firstV + a < firstP else N) - 1 - t)
def mode(a: Nat, t: Nat) -> Nat:
    return last(prefix(a - firstV, t))
# The longest prefix whose modes are at least j.
def through(a: Nat, j: Nat) -> Nat:
    return (a if j <= last(a) else through(before(a), j)) if before(a) < a else 0
def lefts(g: Nat, j: Nat) -> Nat:
    a = pattern(g)
    c = through(a, j)
    return (g - offset(a)) * size(c) // size(a) % (run(c) + 1)
def label(g: Nat, t: Nat) -> Nat:
    b = prefix(pattern(g) - firstV, t)
    return 2 * last(b) + (1 if run(b) <= lefts(g, last(b)) else 0)
@table(M1 + M, (N + 7) // 8)
def word(g: Nat, w: Nat) -> Nat:
    return sum(label(g, 8 * w + t) * two(8 * t) for t in range(min(8, N - 8 * w)))

# The t-th particle of a configuration of n or N particles, as twice its mode, plus one on the left.
def el1(v: Nat, t: Nat) -> Nat:
    return word(v, t // 8) // two(8 * (t % 8)) % 256
def el(i: Nat, t: Nat) -> Nat:
    return el1(M1 + i, t)

def omit(a: Nat, t: Nat, k: Nat) -> Nat:
    return 0 if k == 0 else first(omit(a, t, k - 1)) + mode(a, k - 1 if k <= t else k)
@table(nodes - firstP, N)
def without(a: Nat, t: Nat) -> Nat:
    return omit(firstP + a, t, n)
def insert(a: Nat, j: Nat, k: Nat) -> Nat:
    b = 0 if k == 0 else insert(a, j, k - 1)
    c = min(p if k == 0 else mode(a, k - 1), j if k == n else max(j, mode(a, k)))
    return first(b) + c if b < firstP and c < children(b) else nodes
def reach(a: Nat, j: Nat, k: Nat) -> Nat:
    return j if k == 0 else j if insert(a, j, n) == nodes else reach(a, j + 1, k - 1)
@table(firstP)
def fibre(a: Nat) -> Nat:
    return 0 if a < firstV else reach(a, 0, p)
@table(firstP + 1)
def links(a: Nat) -> Nat:
    return 0 if a == 0 else links(a - 1) + fibre(a - 1)
@table(firstP + 1)
def fluxes(a: Nat) -> Nat:
    return 0 if a == 0 else fluxes(a - 1) + (fibre(a - 1) - 2) * size(a - 1)
@table(links(firstP))
def owner(k: Nat) -> Nat:
    a = firstV if k == 0 else owner(k - 1)
    return a + 1 if k == links(a + 1) else a
# Where the longer pattern's configurations start, the stride of the added mode, and its period.
@table(links(firstP))
def link(k: Nat) -> Nat:
    a = owner(k)
    j = k - links(a)
    return (((offset(insert(a, j, n)) - M1) * 262144 + size(a) // size(through(a, j))) * 262144
        + size(a) // size(through(a, j + 1)))
def follow(k: Nat, x: Nat, s: Nat) -> Nat:
    return k // 68719476736 + x + (x // (k % 262144) + s) * (k // 262144 % 262144)

def length(v: Nat) -> Nat:
    return fibre(pattern(v))
def up(v: Nat, q: Nat) -> Nat:
    a = pattern(v)
    return follow(link(links(a) + q // 2), v - offset(a), q % 2)
def dn(i: Nat, t: Nat) -> Nat:
    a = pattern(M1 + i)
    b = without(a - firstP, t)
    q = el(i, t)
    k = link(links(b) + q // 2)
    x = M1 + i - offset(a)
    stride = k // 262144 % 262144
    return offset(b) + x - (x // (k % 262144 + stride) + q % 2) * stride
def place(v: Nat, q: Nat) -> Nat:
    return sum(1 if q < el1(v, t) else 0 for t in range(n))
def step(state: Nat, q: Nat) -> Nat:
    a = first(state // 262144) + q // 2
    x = state % 262144
    return a * 262144 + x + x // run(a) + q % 2
def finish(state: Nat) -> Nat:
    return offset(state // 262144) + state % 262144

# Half of a pattern's configurations are mirror images, or have an odd number of odd particles.
def ground(a: Nat) -> Nat:
    return run(a) if last(a) == 0 else 0
def excited(a: Nat) -> Nat:
    return before(a) if last(a) == 0 else a
@table(nodes + 1)
def rows(a: Nat) -> Nat:
    return 0 if a == 0 else 0 if a <= firstP else rows(a - 1) + (size(excited(a - 1)) + 1) // 2
@table(nodes + 1)
def halves(a: Nat) -> Nat:
    return 0 if a == 0 else 0 if a <= firstP else halves(a - 1) + (size(a - 1) + 1) // 2
@table(nodes + 1)
def folds(a: Nat) -> Nat:
    return 0 if a == 0 else 0 if a <= firstP else folds(a - 1) + size(before(a - 1)) * (run(a - 1) // 2 + 1)
H = halves(nodes)
def locate(which: Nat, x: Nat, a: Nat, k: Nat) -> Nat:
    b = a + two(k - 1)
    return a if k == 0 else locate(which, x, b if b < (firstP if which == 3 else nodes) and (
        rows(b) if which == 0 else halves(b) if which == 1 else folds(b) if which == 2 else fluxes(b)) <= x else a, k - 1)
@table(H)
def even(r: Nat) -> Nat:
    a = locate(1, r, 0, 22)
    i = offset(a) - M1 + 2 * (r - halves(a))
    return i + sum(el(i, t) for t in range(N)) % 2
@table(links(firstP))
def target(k: Nat) -> Nat:
    a = pattern(M1 + link(k) // 68719476736)
    return halves(a) * 262144 + size(a) - 1
def folded(k: Nat, x: Nat, s: Nat) -> Nat:
    y = follow(link(k) % 68719476736, x, s)
    return target(k) // 262144 + min(y, target(k) % 262144 - y)

# The data are integers in the basis of even and odd modes, for the trial function (kind 0) and for the correction
# that gives the flux (kind 1). Each is predicted from higher modes, and an rANS coder holds the error's leading bits.
def repeat(i: Nat, t: Nat) -> Nat:
    r = run(prefix(pattern(M1 + i) - firstV, t)) - 1
    return r if r == 0 or el(i, t) % 2 == 1 else r - lefts(M1 + i, el(i, t) // 2)
def stiffness(kind: Nat, i: Nat, t: Nat) -> Nat:
    return 0 if t == 0 else max(stiffness(kind, i, t - 1),
        logstiff(kind, el(i, t - 1), fibre(without(pattern(M1 + i) - firstP, t - 1))))
@table(H)
def contexts(r: Nat) -> Nat:
    i = even(r)
    def packed(kind: Nat, h: Nat) -> Nat:
        c = (sum(logsize(kind, el(i, t), repeat(i, t)) for t in range(N)) + h) // 6
        return (1 + min(63, c + level(kind, pattern(M1 + i) - firstP) - sizes(4 + kind))
            + 256 * (sum(lognorm(kind, el(i, t), repeat(i, t)) for t in range(N)) - h - sizes(10 + kind)))
    return 4294967296 * packed(1, stiffness(1, i, N)) + (
        packed(0, stiffness(0, i, N)) if sum(1 if el(i, t) == 1 else 0 for t in range(N)) == 0 else 0)
def lane(kind: Nat, x: Nat) -> Nat:
    return x % 4294967296 if kind == 0 else x // 4294967296
def context(k: Nat) -> Nat:
    return lane(k % 2, contexts(k // 2)) % 256
@table(2, 64, 257)
def below(kind: Nat, c: Nat, s: Nat) -> Nat:
    return 0 if s == 0 else below(kind, c, s - 1) + frequency(kind, c, s - 1)
def search(kind: Nat, c: Nat, x: Nat, s: Nat, k: Nat) -> Nat:
    return s if k == 0 else search(kind, c, x, s + two(k - 1) if below(kind, c, s + two(k - 1)) <= x else s, k - 1)
@table(2, 64, 32768)
def lookup(kind: Nat, c: Nat, x: Nat) -> Nat:
    return search(kind, c, x, 0, 8)
def advance(kind: Nat, c: Nat, state: Nat) -> Nat:
    at = state // 68719476736
    s = lookup(kind, c, state % 32768)
    x = frequency(kind, c, s) * (state % 68719476736 // 32768) + state % 32768 - below(kind, c, s)
    return (at + 1) * 68719476736 + x * 65536 + stream(at) if x < 1048576 else at * 68719476736 + x
@table(2 * H)
def coder(k: Nat) -> Nat:
    state = sizes(6) if k == 0 else coder(k - 1)
    return state if k == 0 or context(k - 1) == 0 else advance((k - 1) % 2, context(k - 1) - 1, state)
def symbol(k: Nat) -> Nat:
    return 0 if context(k) == 0 else lookup(k % 2, context(k) - 1, coder(k) % 32768)
def width(s: Nat) -> Nat:
    return s if s < 2 else s // 2
@table(H)
def cursor(i: Nat) -> Nat:
    return 0 if i == 0 else cursor(i - 1) + width(symbol(2 * i - 2)) + width(symbol(2 * i - 1))
def peek(at: Nat, k: Nat) -> Nat:
    return (raw(at // 32) + raw(at // 32 + 1) * 4294967296) // two(at % 32) % two(k)
def append(lead: Real, at: Nat, k: Nat) -> Real:
    return lead if k == 0 else append(lead * two(min(k, 30)) + peek(at, min(k, 30)), at + 30, k - 30)

# The prediction takes one particle at a time, in sixteenths, plus 2^27, with both kinds in one word.
def pull(u: Nat, whole: Nat, known: Nat, there: Nat, here: Nat) -> Nat:
    x = u // 2 + 32 * (there // 256) - 32 * (here // 256)
    y = min(134217728, ((whole - known) + (known - whole)) * power(x % 256) // two(min(63, 79 - x // 256)))
    return 134217728 + y if u % 2 == (1 if whole < known else 0) else 134217728 - y
def clip(x: Nat, less: Nat) -> Nat:
    return min(268435456, lane(0, x) - less) + 4294967296 * min(268435456, lane(1, x) - less)
def rough(kind: Nat, r: Nat, guessed: Nat) -> Nat:
    s = symbol(2 * r + kind)
    at = cursor(r) + kind * width(symbol(2 * r))
    x = s if s < 4 else (2 + s % 2) * two(s // 2 - 1) + peek(at + 1, s // 2 - 1) if s < 60 else two(30)
    return min(268435456, 16 * ((guessed + 8) // 16 + x if peek(at, 1) == 0 else (guessed + 8) // 16 - x))
@table(H * (N + 1))
def guess(k: Nat) -> Nat:
    r = H - 1 - k // (N + 1)
    stage = k % (N + 1)
    def earlier(j: Nat) -> Nat:
        return guess(j) if j < k else 0
    sofar = 576460752437641216 if stage == 0 else earlier(k - 1)
    def pulls(v: Nat, q: Nat) -> Nat:
        a = pattern(v)
        count = min(12, fibre(a) - 1 - q // 2)
        c = 3 if 5 < count else min(2, count - 1)
        def term(h: Nat) -> Nat:
            j = links(a) + q // 2 + 1 + h
            b = target(j) // 262144 + follow(link(j) % 68719476736, v - offset(a), q % 2) // 2
            whole = earlier((H - b) * (N + 1) - 1)
            known = 576460752437641216 if stage == 0 else earlier((H - 1 - b) * (N + 1) + stage - 1)
            def one(kind: Nat) -> Nat:
                return pull(predictor(kind, q, c, h), lane(kind, whole), lane(kind, known), lane(kind, contexts(b)), lane(kind, contexts(r)))
            return (134217728 if context(2 * r) == 0 else one(0)) + 4294967296 * one(1)
        return clip(sofar + sum(term(h) for h in range(min(6, count))) + sum(term(6 + h) for h in range(count - 6)), count * 134217728)
    return (pulls(dn(even(r), n - stage), el(even(r), n - stage)) if stage < N
        else rough(0, r, lane(0, sofar)) + 4294967296 * rough(1, r, lane(1, sofar)))
@table(2, sizes(7))
def quantum(kind: Nat, e: Nat) -> Real:
    return power(e % 8 * 32) // 32 * real(2) ** (e // 8 + 4096) / real(2) ** sizes(8 + kind)
def value(kind: Nat, i: Nat) -> Real:
    a = pattern(M1 + i)
    r = halves(a) + (M1 + i - offset(a)) // 2
    def signed(s: Nat, at: Nat) -> Real:
        x = append(s if s < 4 else 2 + s % 2, at + 1, s // 2 - 1)
        y = real((lane(kind, guess((H - r) * (N + 1) - 2)) + 8) // 16) - 8388608
        return (y + x if peek(at, 1) == 0 else y - x) * quantum(kind, lane(kind, contexts(r)) // 256)
    return signed(symbol(2 * r + kind), cursor(r) + kind * width(symbol(2 * r))) if even(r) == i else 0

# The coefficient of x^o in (1 + x)^l (1 - x)^(m - l) turns even and odd modes into left and right ones.
@table(N + 1, N + 1, N + 1)
def kraw(m: Nat, l: Nat, o: Nat) -> Real:
    return unit(o, 0) if m == 0 else kraw(m - 1, l - 1, o) + (
        0 if o == 0 else -kraw(m - 1, 0, o - 1) if l == 0 else kraw(m - 1, l - 1, o - 1))
@table(folds(nodes))
def halfway(r: Nat) -> Real:
    a = locate(2, r, 0, 22)
    m = run(a)
    i = offset(a) - M1 + (r - folds(a)) // (m // 2 + 1) * (m + 1)
    return sum(kraw(m, (r - folds(a)) % (m // 2 + 1), o) * value(1, i + o) for o in range(m + 1))
def turn(kind: Nat, a: Nat, x: Nat, i: Nat, stride: Nat) -> Real:
    m = run(a)
    def part(o: Nat) -> Real:
        return turn(kind, before(a), x // (m + 1), i + o * stride, stride * (m + 1)) if before(a) < a else 0
    return ((value(0, i) if kind == 0 else halfway(i)) if m == 0
        else (part(0) - part(1) if x % 2 == 0 else part(0) + part(1)) if m == 1
        else sum(kraw(m, x % (m + 1), o) * part(o) for o in range(m + 1)))
# The coefficients where the lowest mode is split evenly. Continuity at the nucleus gives the others.
@table(rows(nodes))
def middle(r: Nat) -> Real:
    a = locate(0, r, 0, 22)
    return turn(0, excited(a), r - rows(a), offset(a) - M1, ground(a) + 1)
@table(M)
def backward(k: Nat) -> Real:
    a = pattern(M1 + M - 1 - k)
    m = ground(a)
    r = (M1 + M - 1 - k - offset(a)) // (m + 1)
    l = (M1 + M - 1 - k - offset(a)) % (m + 1)
    b = without(a - firstP, n)
    def known(j: Nat) -> Real:
        return backward(j) if j < k else 0
    def jump(h: Nat) -> Real:
        def both(j: Nat) -> Real:
            return known(M - 1 - follow(link(j), r * m + h, 0)) - known(M - 1 - follow(link(j), r * m + h, 1))
        # Loops of fewer than eight steps don't start threads.
        d = sum(both(links(b) + 7 * g + j + 1) for g in range((fibre(b) + 5) // 7) for j in range(min(7, fibre(b) - 1 - 7 * g)))
        return d / 2 if 2 * h + 1 == m else d
    c = middle(rows(a) + min(r, size(excited(a)) - 1 - r))
    return (c + sum(jump(m // 2 + h) for h in range(l - m // 2)) if m < 2 * l
        else c - sum(jump(l + h) for h in range((m + 1) // 2 - l)))

# The trial function's coefficients.
def C(i: Nat) -> Real:
    return backward(M - 1 - i)

@table(H)
def correction(r: Nat) -> Real:
    a = locate(1, r, 0, 22)
    m = run(a)
    x = r - halves(a) if 2 * ((r - halves(a)) % (m + 1)) <= m else size(a) - 1 - (r - halves(a))
    return C(offset(a) - M1 + x) - turn(1, before(a), x // (m + 1), folds(a) + x % (m + 1), m // 2 + 1)
def corrected(v: Nat, j: Nat) -> Real:
    return correction(folded(links(pattern(v)) + j, v - offset(pattern(v)), 0))
def mirror(v: Nat) -> Nat:
    return offset(pattern(v)) + offset(pattern(v) + 1) - 1 - v
@table(p + 1)
def poles(j: Nat) -> Nat:
    return 0 if j == 0 else poles(j - 1) + pole(j - 1) + 1
# In units of 1 / 1024, the sum of the dressed rates on the right below i, plus that below j.
def rates(v: Nat, i: Nat, j: Nat) -> Nat:
    def count(q: Nat) -> Nat:
        return (1 - q % 2) * (min(1, 2 * i - q) + min(1, 2 * j - q))
    return poles(i) + poles(j) + 1024 * sum(count(el1(v, t)) for t in range(n))
def tr(v: Nat) -> Real:
    return sum(C(up(v, 2 * j)) for j in range(length(v)))
# The change in each fibre's tail that the rounding made.
def jumpraw(i: Nat) -> Nat: ...
def jumpscale(a: Nat) -> Nat: ...
def jumpwidth(a: Nat) -> Nat: ...
@table(firstP - firstV)
def jumpstart(a: Nat) -> Nat:
    return 0 if a == 0 else jumpstart(a - 1) + jumpwidth(a - 1) * size(firstV + a - 1)
def jumpread(lead: Nat, at: Nat, k: Nat) -> Nat:
    return lead if k == 0 else jumpread(lead * two(min(k, 30))
        + (jumpraw(at // 32) + jumpraw(at // 32 + 1) * 4294967296) // two(at % 32) % two(min(k, 30)), at + 30, k - 30)
def rounding(v: Nat) -> Real:
    a = pattern(v) - firstV
    k = jumpwidth(a)
    return 0 if k == 0 else real(2) ** jumpscale(a) / real(2) ** 1024 * (
        real(jumpread(0, jumpstart(a) + k * (v - offset(firstV + a)), k)) - two(k - 1))
@table(M1)
def tail(v: Nat) -> Real:
    w = mirror(v)
    h = rates(w, length(v), length(v))
    return (2048 * Z * tr(v) + sum(corrected(w, j) * (h - rates(w, j, j + 1)) - corrected(v, j) * (h + rates(v, j, j + 1))
        for j in range(length(v)))) / (h + rates(v, length(v), length(v))) + rounding(v)

# That flux leaves a rough residual. Integrating it along the translations of each side gives a second flux.
grain = 0.0003 * real(2) ** 4096 / real(2) ** sizes(12)
@table(8388608)
def number(c: Nat) -> Real:
    return (1 - real(c % 2 * 2)) * (c // 2) ** 2 * exp(c // 2 / 262144) * grain
def magnitude(x: Real, c: Nat, k: Nat) -> Nat:
    return c if k == 0 else magnitude(x, c + two(k) if number(c + two(k)) < x else c, k - 1)
def coded(x: Real) -> Nat:
    return 0 if abs(x) < 2 * grain else magnitude(abs(x) * 1.000000001, 0, 22) + (1 if x < 0 else 0)
def twice(q: Nat, c: Nat) -> Nat:
    return (c + 1) * (2 * pole(q // 2) + 2 + 1024 * c)
def ends(i: Nat, t: Nat) -> Nat:
    return 1 if t == n or el(i, t) != el(i, t + 1) else 0
def unfold(r: Nat) -> Nat:
    a = pattern(M1 + even(r))
    return offset(a) - M1 + r - halves(a)
def diagonal(i: Nat) -> Nat:
    return sizes(13) + sum(pole(el(i, 7 * g + t) // 2) + 1 + 1024 * repeat(i, 7 * g + t)
        for g in range((N + 6) // 7) for t in range(min(7, N - 7 * g)))
@table(H)
def residual(r: Nat) -> Nat:
    i = unfold(r)
    def mean(v: Nat, l: Nat) -> Real:
        h = rates(v, l, l + 1)
        return (tail(v) * (2 * (rates(v, length(v), length(v)) - h)) + corrected(v, l) * (h - rates(v, l, l))
            + sum(corrected(v, l + j + 1) * (2 * (rates(v, l + j + 1, l + j + 2) - h)) for j in range(length(v) - l - 1)))
    return coded(((guide + sum(0 if repeat(i, t) == 0 else twice(el(i, t), repeat(i, t) - 1) for t in range(N)) / 2048) * C(i)
        - sum(0 if ends(i, t) == 0 else twice(el(i, t), repeat(i, t))
            * mean(dn(i, t) if el(i, t) % 2 == 0 else mirror(dn(i, t)), el(i, t) // 2) for t in range(N)) / 2097152)
        * 1024 / diagonal(i))
@table(H)
def smooth(k: Nat) -> Nat:
    i = unfold(H - 1 - k)
    def earlier(j: Nat) -> Nat:
        return smooth(j) if j < k else 0
    def beyond(v: Nat, q: Nat) -> Real:
        a = pattern(v)
        count = fibre(a) - 1 - q // 2
        return sum(number(earlier(H - 1 - folded(links(a) + q // 2 + 1 + 7 * g + j, v - offset(a), q % 2)))
            for g in range((count + 6) // 7) for j in range(min(7, count - 7 * g)))
    def particle(t: Nat) -> Real:
        return 0 if ends(i, t) == 0 else twice(el(i, t), repeat(i, t)) * beyond(dn(i, t), el(i, t))
    return coded(number(residual(H - 1 - k))
        - sum(particle(7 * g + t) for g in range((N + 6) // 7) for t in range(min(7, N - 7 * g))) / diagonal(i))
def outward(a: Nat, x: Nat, l: Nat) -> Real:
    v = offset(a) + x
    h = rates(v, l, l)
    return sum(number(smooth(H - 1 - folded(links(a) + l + j, x, 0))) for j in range(fibre(a) - l)) + 0.0009765625 * (
        tail(v) * (rates(v, fibre(a), fibre(a)) - h)
        + sum(correction(folded(links(a) + l + j, x, 0)) * (rates(v, l + j, l + j + 1) - h) for j in range(fibre(a) - l)))
@table(fluxes(firstP))
def rightward(k: Nat) -> Real:
    a = locate(3, k, 0, 22)
    return outward(a, (k - fluxes(a)) % size(a), (k - fluxes(a)) // size(a))
def current(v: Nat, q: Nat) -> Real:
    a = pattern(v)
    x = v - offset(a) if q % 2 == 0 else offset(a + 1) - 1 - v
    return rightward(fluxes(a) + q // 2 * size(a) + x) if q // 2 + 2 < fibre(a) else outward(a, x, q // 2)

# ---- What the proof uses. ----
def F(v: Nat, q: Nat) -> Real:
    return current(v, q) if q < 2 * length(v) else 0
def walk(v: Nat, t: Nat) -> Nat:
    return 0 if t == 0 else step(walk(v, t - 1), el1(v, t - 1))
def raised(v: Nat, q: Nat, i: Nat, t: Nat) -> Nat:
    return 1 if i < M and t < n + 1 and el(i, t) == q and dn(i, t) == v else 0
def lowered(i: Nat, t: Nat, v: Nat, q: Nat) -> Nat:
    return 1 if v < M1 and q < 2 * length(v) and up(v, q) == i and all(
        el1(v, a) == el(i, a if a < t else a + 1) for a in range(n)) else 0

# The configurations are distinct, the links between them are complete, and the trial function is continuous.
assert all(finish(walk(v, n)) == v for v in range(M1))
assert all(length(v) <= p and all(el1(v, t) < 2 * p and el1(v, t) <= el1(v, t - 1) for t in range(n)) for v in range(M1))
assert all(raised(v, q, up(v, q), place(v, q)) == 1 for v in range(M1) for q in range(2 * length(v)))
assert all(lowered(i, t, dn(i, t), el(i, t)) == 1 for i in range(M) for t in range(n + 1))
assert all(sum(C(up(v, 2 * j + 1)) for j in range(length(v))) == tr(v) for v in range(M1))

def kappa(j: Nat) -> Real:
    return (real(pole(j)) + 1) / 1024
@table(p, N)
def rho(j: Nat, c: Nat) -> Real:
    return (real(c) + 1) * (2 * kappa(j) + c)
@table(p, N)
def halfrho(j: Nat, c: Nat) -> Real:
    return rho(j, c) / 2
@table(p, N)
def pairs(j: Nat, c: Nat) -> Real:
    return c * (2 * kappa(j) + c - 1) / 2
@table(p, N)
def dressed(j: Nat, c: Nat) -> Real:
    return 2 * (kappa(j) + c)
def occ(i: Nat, k: Nat, q: Nat) -> Nat:
    return sum(1 if el(i, t) == q else 0 for t in range(k))
def occ1(v: Nat, k: Nat, q: Nat) -> Nat:
    return sum(1 if el1(v, t) == q else 0 for t in range(k))
def weight(i: Nat) -> Real:
    return 1 / prod(rho(el(i, t) // 2, occ(i, t, el(i, t))) for t in range(n + 1))
def weight1(v: Nat) -> Real:
    return 1 / prod(rho(el1(v, t) // 2, occ1(v, t, el1(v, t))) for t in range(n))
def contact(i: Nat) -> Real:
    return sum(pairs(el(i, t) // 2, occ(i, t, el(i, t))) for t in range(n + 1))
def slope(v: Nat, s: Nat, l: Nat) -> Real:
    return sum(C(up(v, 2 * (l + j) + s)) for j in range(length(v) - l)) - C(up(v, 2 * l + s)) * 0.5
def mismatch(v: Nat, s: Nat, l: Nat, a: Real) -> Real:
    return (a * slope(v, s, l) - F(v, 2 * l + s) + F(v, 2 * l + s + 2)) ** 2 / a
def divergence(v: Nat, q: Nat) -> Real:
    return halfrho(q // 2, occ1(v, n, q)) * (F(v, q) + F(v, q + 2))
def bulk(i: Nat) -> Real:
    return (contact(i) + shift) * C(i) - sum(
        divergence(dn(i, t), el(i, t)) if occ(i, t, el(i, t)) == 0 else 0 for t in range(n + 1))

# The trial function's norm, and twice its energy.
mass = sum(weight(i) * C(i) ** 2 for i in range(M))
energy = sum(weight1(v) * (
    sum(dressed(l, occ1(v, n, 2 * l + s)) * slope(v, s, l) ** 2 for s in range(2) for l in range(length(v)))
    - 2 * Z * tr(v) ** 2) for v in range(M1)) + sum(weight(i) * (contact(i) * C(i) ** 2) for i in range(M))
# The square of its residual, in the norm that is dual to the gap's.
cost = show(sum(weight1(v) * (
    sum(mismatch(v, s, l, dressed(l, occ1(v, n, 2 * l + s))) for s in range(2) for l in range(length(v))) / alpha
    + (F(v, 0) + F(v, 1) - 2 * Z * tr(v)) ** 2 / beta) for v in range(M1))
    ) + show(sum(weight(i) * bulk(i) ** 2 for i in range(M)) / gamma)

assert cost <= show(energy + shift * show(mass))
assert energy + shift * mass < gamma * mass
assert show(energy + -2 * upper * mass) < 0
```

The certificate's arrays, by value or by size: sizes = [127, 654586, 1076329, 1572767, 1457, 1432, 988512221, 267, 4181, 4185, 31424, 31393, 4163, 15166]; children: 1076329; stream: 5295033; raw: 1786267; jumpraw: 394820; jumpscale: 421743; jumpwidth: 421743; power: 256; frequency: 2 × 64 × 256; level: 2 × 496438; lognorm: 2 × 254 × 8; logstiff: 2 × 254 × 128; logsize: 2 × 254 × 8; predictor: 2 × 254 × 4 × 12; pole: 127; Q: 9 × 9; theta: 9 × 9; lam: 9; X: 9; Y: 9.

The calls to `show` printed:

```text
[7.437528304123063501478173e-35 +/- 8.14e-60]
[1.586820774590075013930150e-33 +/- 6.41e-59]
[1.512403259312094845260774e-10 +/- 4.80e-35]
[1.680066342988131147970404e-33 +/- 3.79e-40]
[-8.488874765339045985539111e-37 +/- 3.79e-40]
```

## Proof

Comments that start with `-->` or `/->` are Lean's own output: what is new in the first goal and its hypotheses before the next tactic, apart from very long entries. In them, … is a subterm that hasn't changed since that goal or hypothesis was last shown.

```lean
/-! ## The algebra of the Bethe-string basis on a half-line -/
noncomputable section
namespace Atom
open Finset

abbrev Cfg := Multiset ℕ

/-- The decay rates of the `p` one-particle modes. -/
structure Modes where
  p : ℕ
  κ : ℕ → ℝ
  ε : ℝ
  pos : 0 < ε
  big : ∀ j, ε < κ j

def tl (l : ℕ) (x : Cfg → ℝ) (ν : Cfg) : ℝ := x ν - ∑ j ∈ range l, x (j ::ₘ ν)
def mid (l : ℕ) (x : Cfg → ℝ) (ν : Cfg) : ℝ := tl l x ν - x (l ::ₘ ν) / 2

lemma tl_succ (l x ν) : tl (l+1) x ν = tl l x ν - x (l ::ₘ ν) := by
  simp only [tl, sum_range_succ]; /-> ⊢ x ν - (∑ j ∈ range l, x (j ::ₘ ν) + x (l ::ₘ ν)) = x ν - ∑ j ∈ range l, x (j ::ₘ ν) - x (l ::ₘ ν) -/ ring
lemma tl_zero (x ν) : tl 0 x ν = x ν := by simp [tl]
lemma tl_cons (l i) (x : Cfg → ℝ) (ν) : tl l (fun n => x (i ::ₘ n)) ν = tl l x (i ::ₘ ν) := by
  simp only [tl, Multiset.cons_swap i]
lemma mid_cons (l i) (x : Cfg → ℝ) (ν) : mid l (fun n => x (i ::ₘ n)) ν = mid l x (i ::ₘ ν) := by
  simp only [mid, tl_cons, Multiset.cons_swap i]
lemma tl_lin (l) (a : ℝ) (x y : Cfg → ℝ) (ν) :
    tl l (fun n => x n - a * y n) ν = tl l x ν - a * tl l y ν := by
  simp only [tl, sum_sub_distrib, ← mul_sum]; /-> ⊢ x ν - a * y ν - (∑ x_1 ∈ range l, x (x_1 ::ₘ ν) - a * ∑ i ∈ range l, y (i ::ₘ ν)) = x ν - ∑ x_1 ∈ range l, x (x_1 ::ₘ ν) - a * (y ν - ∑ i ∈ range l, y (i ::ₘ ν)) -/ ring
lemma mid_lin (l) (a : ℝ) (x y : Cfg → ℝ) (ν) :
    mid l (fun n => x n - a * y n) ν = mid l x ν - a * mid l y ν := by
  simp only [mid, tl_lin]; /-> ⊢ tl l x ν - a * tl l y ν - (x (l ::ₘ ν) - a * y (l ::ₘ ν)) / 2 = tl l x ν - x (l ::ₘ ν) / 2 - a * (tl l y ν - y (l ::ₘ ν) / 2) -/ ring
lemma tl_succ' (l x) : tl (l+1) x = fun ν => tl l x ν - 1 * x (l ::ₘ ν) := by
  ext; /-> x✝ : Cfg  ⊢ tl (l + 1) x x✝ = tl l x x✝ - 1 * x (l ::ₘ x✝) -/ simp [tl_succ]
lemma mid_eq (l x) : mid l x = fun ν => tl l x ν - (1/2) * x (l ::ₘ ν) := by
  ext; simp only [mid]; /-> x✝ : Cfg  ⊢ tl l x x✝ - x (l ::ₘ x✝) / 2 = tl l x x✝ - 1 / 2 * x (l ::ₘ x✝) -/ ring

lemma tele (p x ν) : ∑ j ∈ range p, x (j ::ₘ ν) * mid j x ν = (x ν ^ 2 - tl p x ν ^ 2) / 2 := by
  induction p with
  --> ⊢ ∑ j ∈ range 0, x (j ::ₘ ν) * mid j x ν = (x ν ^ 2 - tl 0 x ν ^ 2) / 2
  | zero => simp [tl]
  --> ih : ∑ j ∈ range p, x (j ::ₘ ν) * mid j x ν = (x ν ^ 2 - tl p x ν ^ 2) / 2
  --> ⊢ ∑ j ∈ range (p + 1), x (j ::ₘ ν) * mid j x ν = (x ν ^ 2 - tl (p + 1) x ν ^ 2) / 2
  | succ p ih => rw [sum_range_succ, ih, tl_succ, mid]; /-> ⊢ (x ν ^ 2 - tl p x ν ^ 2) / 2 + x (p ::ₘ ν) * (tl p x ν - x (p ::ₘ ν) / 2) = (x ν ^ 2 - (tl p x ν - x (p ::ₘ ν)) ^ 2) / 2 -/ ring

lemma corner (p x ν) : ∑ l ∈ range p, mid l x (l ::ₘ ν) *
    (4 * mid l (mid l x) ν + x (l ::ₘ l ::ₘ ν)) = x ν ^ 2 - tl p (tl p x) ν ^ 2 := by
  induction p with
  --> ⊢ ∑ l ∈ range 0, mid l x (l ::ₘ ν) * (4 * mid l (mid l x) ν + x (l ::ₘ l ::ₘ ν)) = x ν ^ 2 - tl 0 (tl 0 x) ν ^ 2
  | zero => simp [tl]
  | succ p ih =>
    --> ih : ∑ l ∈ range p, mid l x (l ::ₘ ν) * (4 * mid l (mid l x) ν + x (l ::ₘ l ::ₘ ν)) = x ν ^ 2 - tl p (tl p x) ν ^ 2
    --> ⊢ ∑ l ∈ range (p + 1), … = x ν ^ 2 - tl (p + 1) (tl (p + 1) x) ν ^ 2
    rw [sum_range_succ, ih, tl_succ' p x, tl_lin, mid_eq p x, mid_lin, tl_cons, mid_cons]
    --> ⊢ x ν ^ 2 - tl p (tl p x) ν ^ 2 + (fun ν => tl p x ν - 1 / 2 * x (p ::ₘ ν)) (p ::ₘ ν) * (4 * (mid p (tl p x) ν - 1 / 2 * mid p x (p ::ₘ ν)) + x (p ::ₘ p ::ₘ ν)) = x ν ^ 2 - (tl (p + 1) (tl p x) ν - 1 * tl (p + 1) x (p ::ₘ ν)) ^ 2
    simp only [tl_succ, mid]; /-> ⊢ x ν ^ 2 - tl p (tl p x) ν ^ 2 + (tl p x (p ::ₘ ν) - 1 / 2 * x (p ::ₘ p ::ₘ ν)) * (4 * (tl p (tl p x) ν - tl p x (p ::ₘ ν) / 2 - 1 / 2 * (tl p x (p ::ₘ ν) - x (p ::ₘ p ::ₘ ν) / 2)) + x (p ::ₘ p ::ₘ ν)) = x ν ^ 2 - (tl p (tl p x) ν - tl p x (p ::ₘ ν) - 1 * (tl p x (p ::ₘ ν) - x (p ::ₘ p ::ₘ ν))) ^ 2 -/ ring

lemma square_sum (p) (y : ℕ → ℝ) :
    ∑ l ∈ range p, y l * (∑ j ∈ range l, y j + y l / 2) = (∑ l ∈ range p, y l) ^ 2 / 2 := by
  induction p with
  --> ⊢ ∑ l ∈ range 0, y l * (∑ j ∈ range l, y j + y l / 2) = (∑ l ∈ range 0, y l) ^ 2 / 2
  | zero => simp
  --> ih : ∑ l ∈ range p, y l * (∑ j ∈ range l, y j + y l / 2) = (∑ l ∈ range p, y l) ^ 2 / 2
  --> ⊢ ∑ l ∈ range (p + 1), y l * (∑ j ∈ range l, y j + y l / 2) = (∑ l ∈ range (p + 1), y l) ^ 2 / 2
  | succ p ih => rw [sum_range_succ, ih, sum_range_succ]; /-> ⊢ (∑ l ∈ range p, y l) ^ 2 / 2 + y p * (∑ j ∈ range p, y j + y p / 2) = (∑ x ∈ range p, y x + y p) ^ 2 / 2 -/ ring

/-- Linear functionals of the coefficients in `X`. -/
inductive Lin {α : Type} (X : Set α) : ((α → ℝ) → ℝ) → Prop
  | zero : Lin X fun _ => 0
  | ev {n} : n ∈ X → Lin X fun x => x n
  | add {L M} : Lin X L → Lin X M → Lin X fun x => L x + M x
  | smul {L} (a : ℝ) : Lin X L → Lin X fun x => a * L x

/-- Sums of squares of such functionals, as bilinear forms. -/
inductive Bil {α : Type} (X : Set α) : ((α → ℝ) → (α → ℝ) → ℝ) → Prop
  | sq {L} : Lin X L → Bil X fun x y => L x * L y
  | add {L M} : Bil X L → Bil X M → Bil X fun x y => L x y + M x y
  | smul {L} {a : ℝ} : 0 ≤ a → Bil X L → Bil X fun x y => a * L x y

section
variable {α ι : Type} {X : Set α}
lemma Lin.sum {s : Finset ι} {L : ι → (α → ℝ) → ℝ} (h : ∀ i ∈ s, Lin X (L i)) :
    Lin X fun x => ∑ i ∈ s, L i x := by
  induction s using Finset.cons_induction with
  --> h : ∀ i ∈ ∅, Lin X (L i)  ⊢ Lin X fun x => ∑ i ∈ ∅, L i x
  | empty => simpa using Lin.zero
  | cons a s ha ih =>
    --> a : ι;  ha : a ∉ s;  ih : (∀ i ∈ s, Lin X (L i)) → Lin X fun x => ∑ i ∈ s, L i x
    --> h : ∀ i ∈ cons a s ha, Lin X (L i)  ⊢ Lin X fun x => ∑ i ∈ cons a s ha, L i x
    simp only [sum_cons]; /-> ⊢ Lin X fun x => L a x + ∑ i ∈ s, L i x -/ exact (h a (by simp)).add (ih fun i hi => h i (by simp [hi]))
lemma Bil.sum {s : Finset ι} {L : ι → (α → ℝ) → (α → ℝ) → ℝ} (h : ∀ i ∈ s, Bil X (L i)) :
    Bil X fun x y => ∑ i ∈ s, L i x y := by
  induction s using Finset.cons_induction with
  --> h : ∀ i ∈ ∅, Bil X (L i)  ⊢ Bil X fun x y => ∑ i ∈ ∅, L i x y
  | empty => simpa using Bil.sq (Lin.zero (X := X))
  | cons a s ha ih =>
    --> a : ι;  ha : a ∉ s;  ih : (∀ i ∈ s, Bil X (L i)) → Bil X fun x y => ∑ i ∈ s, L i x y
    --> h : ∀ i ∈ cons a s ha, Bil X (L i)  ⊢ Bil X fun x y => ∑ i ∈ cons a s ha, L i x y
    simp only [sum_cons]; /-> ⊢ Bil X fun x y => L a x y + ∑ i ∈ s, L i x y -/ exact (h a (by simp)).add (ih fun i hi => h i (by simp [hi]))
lemma Lin.sub {L M} (h : Lin X L) (k : Lin X M) : Lin X fun x => L x - M x := by
  simpa [sub_eq_add_neg] using h.add (k.smul (-1))
lemma Lin.congr {L} (h : Lin X L) {x y} (e : ∀ n ∈ X, x n = y n) : L x = L y := by
  induction h <;> simp_all
lemma Bil.congr {L} (h : Bil X L) {x y} (e : ∀ n ∈ X, x n = y n) : L x x = L y y := by
  induction h with
  --> L✝ : (α → ℝ) → ℝ;  h : Lin X L✝  ⊢ (fun x y => L✝ x * L✝ y) x x = (fun x y => L✝ x * L✝ y) y y
  | sq h => simp only [h.congr e]
  | _ => simp_all
lemma Lin.expand {L} (h : Lin X L) (x y : α → ℝ) (a : ℝ) :
    L (fun n => x n + a * y n) = L x + a * L y := by
  induction h <;> simp only [*] <;> ring
lemma Lin.null {L} (h : Lin X L) {x} (e : ∀ n ∈ X, x n = 0) : L x = 0 := by
  induction h <;> simp_all
lemma Bil.null {L} (h : Bil X L) {x} (e : ∀ n ∈ X, x n = 0) : L x x = 0 := by
  induction h with
  --> L✝ : (α → ℝ) → ℝ;  h : Lin X L✝  ⊢ (fun x y => L✝ x * L✝ y) x x = 0
  | sq h => simp [h.null e]
  | _ => simp_all
lemma Bil.expand {L} (h : Bil X L) (x y : α → ℝ) (a : ℝ) :
    L (fun n => x n + a * y n) (fun n => x n + a * y n) = L x x + a * (2 * L y x) + a ^ 2 * L y y := by
  induction h with
  --> L✝ : (α → ℝ) → ℝ;  h : Lin X L✝
  --> ⊢ ((fun x y => L✝ x * L✝ y) (fun n => x n + a * y n) fun n => x n + a * y n) = (fun x y => L✝ x * L✝ y) x x + a * (2 * (fun x y => L✝ x * L✝ y) y x) + a ^ 2 * (fun x y => L✝ x * L✝ y) y y
  | sq h => simp only [h.expand]; /-> ⊢ (L✝ x + a * L✝ y) * (L✝ x + a * L✝ y) = L✝ x * L✝ x + a * (2 * (L✝ y * L✝ x)) + a ^ 2 * (L✝ y * L✝ y) -/ ring
  | _ => simp only [*]; ring
lemma Bil.nonneg {L} (h : Bil X L) (x) : 0 ≤ L x x := by
  induction h with
  --> L✝ : (α → ℝ) → ℝ;  h : Lin X L✝  ⊢ 0 ≤ (fun x y => L✝ x * L✝ y) x x
  | sq h => exact mul_self_nonneg _
  --> a✝¹ : Bil X L✝;  a✝ : Bil X M✝;  a : 0 ≤ L✝ x x;  b : 0 ≤ M✝ x x
  --> ⊢ 0 ≤ (fun x y => L✝ x y + M✝ x y) x x
  | add _ _ a b => exact add_nonneg a b
  --> a✝¹ : ℝ;  a : 0 ≤ a✝¹;  a✝ : Bil X L✝;  b : 0 ≤ L✝ x x  ⊢ 0 ≤ (fun x y => a✝¹ * L✝ x y) x x
  | smul a _ b => exact mul_nonneg a b
end

namespace Modes
variable (b : Modes)

lemma κ_pos (j) : 0 < b.κ j := b.pos.trans (b.big j)

/-- The configurations of `k - 1` particles. -/
def lev (k : ℕ) : Finset Cfg :=
  (k • Multiset.range b.p).powerset.toFinset.filter fun n => n.card + 1 = k

lemma mem_lev {k n} : n ∈ b.lev k ↔ n.card + 1 = k ∧ ∀ j ∈ n, j < b.p := by
  simp only [lev, mem_filter, Multiset.mem_toFinset, Multiset.mem_powerset]
  --> ⊢ n ≤ k • Multiset.range b.p ∧ Multiset.card n + 1 = k ↔ Multiset.card n + 1 = k ∧ ∀ j ∈ n, j < b.p
  constructor
  --> ⊢ n ≤ k • Multiset.range b.p ∧ Multiset.card n + 1 = k → Multiset.card n + 1 = k ∧ ∀ j ∈ n, j < b.p
  · rintro ⟨h, e⟩
    --> h : n ≤ k • Multiset.range b.p;  e : Multiset.card n + 1 = k
    exact ⟨e, fun j hj => by simpa using Multiset.mem_of_mem_nsmul (Multiset.mem_of_le h hj)⟩
  --> ⊢ (Multiset.card n + 1 = k ∧ ∀ j ∈ n, j < b.p) → n ≤ k • Multiset.range b.p ∧ Multiset.card n + 1 = k
  · rintro ⟨e, h⟩
    --> e : Multiset.card n + 1 = k;  h : ∀ j ∈ n, j < b.p
    refine ⟨Multiset.le_iff_count.2 fun j => ?_, e⟩
    --> j : ℕ  ⊢ Multiset.count j n ≤ Multiset.count j (k • Multiset.range b.p)
    by_cases hj : j ∈ n
    --> hj : j ∈ n
    · rw [Multiset.count_nsmul,
        Multiset.count_eq_one_of_mem (Multiset.nodup_range _) (by simpa using h j hj)]
      --> ⊢ Multiset.count j n ≤ k * 1
      have := Multiset.count_le_card j n; /-> this : Multiset.count j n ≤ Multiset.card n -/ omega
    --> hj : j ∉ n
    · simp [hj]

variable {b} in
lemma card_lev {k n} (h : n ∈ b.lev k) : n.card + 1 = k := (b.mem_lev.1 h).1
variable {b} in
lemma cons_lev {k n j} (h : n ∈ b.lev k) (hj : j < b.p) : j ::ₘ n ∈ b.lev (k+1) := by
  rw [mem_lev] at *; /-> h : Multiset.card n + 1 = k ∧ ∀ j ∈ n, j < b.p  ⊢ (j ::ₘ n).card + 1 = k + 1 ∧ ∀ j_1 ∈ j ::ₘ n, j_1 < b.p -/ simpa [hj] using h
variable {b} in
lemma erase_lev {k n j} (h : n ∈ b.lev (k+1)) (hj : j ∈ n) : n.erase j ∈ b.lev k := by
  rw [mem_lev] at *
  --> h : Multiset.card n + 1 = k + 1 ∧ ∀ j ∈ n, j < b.p
  --> ⊢ (Multiset.erase n j).card + 1 = k ∧ ∀ j_1 ∈ Multiset.erase n j, j_1 < b.p
  exact ⟨by have := Multiset.card_erase_add_one hj; /-> this : (Multiset.erase n j).card + 1 = Multiset.card n  ⊢ (Multiset.erase n j).card + 1 = k -/ omega,
    fun i hi => h.2 i (Multiset.mem_of_mem_erase hi)⟩
lemma lev_zero : b.lev 0 = ∅ := by ext; /-> a✝ : Cfg  ⊢ a✝ ∈ b.lev 0 ↔ a✝ ∈ ∅ -/ simp [mem_lev]
lemma lev_one : b.lev 1 = {0} := by ext; /-> a✝ : Cfg  ⊢ a✝ ∈ b.lev 1 ↔ a✝ ∈ {0} -/ simp +contextual [mem_lev]

def rho (j : ℕ) (n : Cfg) : ℝ := n.count j * (2 * b.κ j + n.count j - 1)
def aa (j : ℕ) (n : Cfg) : ℝ := 2 * (b.κ j + n.count j)
def wt (n : Cfg) : ℝ := ∏ j ∈ range b.p, ∏ t ∈ range (n.count j), ((t + 1) * (2 * b.κ j + t))⁻¹
def gam (n : Cfg) : ℝ := ∑ j ∈ range b.p, ∑ t ∈ range (n.count j), t * (2 * b.κ j + t - 1) / 2
def av (k : ℕ) (g : Cfg → ℝ) : ℝ := ∑ n ∈ b.lev k, b.wt n * g n
/-- The generator of translations, on coefficients. -/
def Phi (x : Cfg → ℝ) (n : Cfg) : ℝ := -∑ j ∈ range b.p, b.rho j n * mid j x (n.erase j)
def ip (k : ℕ) (x y : Cfg → ℝ) : ℝ := b.av k fun n => x n * y n
/-- Twice the kinetic and contact energy of `m` particles, in terms of coefficients. -/
def Fb (m : ℕ) (x y : Cfg → ℝ) : ℝ :=
  b.av m (fun ν => ∑ l ∈ range b.p, b.aa l ν * (mid l x ν * mid l y ν)) +
    b.av (m+1) fun n => b.gam n * (x n * y n)

lemma aa_pos (j n) : 0 < b.aa j n := by have := b.κ_pos j; unfold aa; /-> this : 0 < b.κ j  ⊢ 0 < 2 * (b.κ j + ↑(Multiset.count j n)) -/ positivity
lemma wt_pos (n) : 0 < b.wt n :=
  prod_pos fun j _ => prod_pos fun t _ => by have := b.κ_pos j; /-> this : 0 < b.κ j  ⊢ 0 < ((↑t + 1) * (2 * b.κ j + ↑t))⁻¹ -/ positivity
lemma string_nonneg (j t : ℕ) : 0 ≤ (t : ℝ) * (2 * b.κ j + t - 1) := by
  have := b.κ_pos j
  --> this : 0 < b.κ j
  cases t with
  --> ⊢ 0 ≤ ↑0 * (2 * b.κ j + ↑0 - 1)
  | zero => simp
  --> ⊢ 0 ≤ ↑(t + 1) * (2 * b.κ j + ↑(t + 1) - 1)
  | succ t => push_cast; /-> ⊢ 0 ≤ (↑t + 1) * (2 * b.κ j + (↑t + 1) - 1) -/ exact mul_nonneg (by positivity) (by linarith [t.cast_nonneg (α := ℝ)])
lemma rho_nonneg (j n) : 0 ≤ b.rho j n := b.string_nonneg _ _
lemma gam_nonneg (n) : 0 ≤ b.gam n :=
  sum_nonneg fun j _ => sum_nonneg fun t _ => div_nonneg (b.string_nonneg _ _) two_pos.le
lemma rho_zero {j n} (h : j ∉ n) : b.rho j n = 0 := by simp [rho, h]

lemma wt_cons {j} (hj : j < b.p) (n : Cfg) :
    b.wt (j ::ₘ n) = b.wt n * ((n.count j + 1) * (2 * b.κ j + n.count j))⁻¹ := by
  have := prod_ite_eq' (range b.p) j fun j => ((n.count j + 1) * (2 * b.κ j + n.count j))⁻¹
  --> this : (∏ x ∈ range b.p, if x = j then ((↑(Multiset.count x n) + 1) * (2 * b.κ x + ↑(Multiset.count x n)))⁻¹ else 1) = if j ∈ range b.p then ((↑(Multiset.count j n) + 1) * (2 * b.κ j + ↑(Multiset.count j n)))⁻¹ else 1
  rw [if_pos (mem_range.2 hj)] at this
  --> this : (∏ x ∈ range b.p, if x = j then ((↑(Multiset.count x n) + 1) * (2 * b.κ x + ↑(Multiset.count x n)))⁻¹ else 1) = ((↑(Multiset.count j n) + 1) * (2 * b.κ j + ↑(Multiset.count j n)))⁻¹
  rw [← this, wt, wt, ← prod_mul_distrib]
  --> ⊢ ∏ j_1 ∈ range b.p, ∏ t ∈ range (Multiset.count j_1 (j ::ₘ n)), ((↑t + 1) * (2 * b.κ j_1 + ↑t))⁻¹ = ∏ x ∈ range b.p, (∏ t ∈ range (Multiset.count x n), ((↑t + 1) * (2 * b.κ x + ↑t))⁻¹) * if x = j then ((↑(Multiset.count x n) + 1) * (2 * b.κ x + ↑(Multiset.count x n)))⁻¹ else 1
  refine prod_congr rfl fun i _ => ?_
  --> i : ℕ;  x✝ : i ∈ range b.p
  --> ⊢ ∏ t ∈ range (Multiset.count i (j ::ₘ n)), ((↑t + 1) * (2 * b.κ i + ↑t))⁻¹ = (∏ t ∈ range (Multiset.count i n), ((↑t + 1) * (2 * b.κ i + ↑t))⁻¹) * if i = j then ((↑(Multiset.count i n) + 1) * (2 * b.κ i + ↑(Multiset.count i n)))⁻¹ else 1
  by_cases h : i = j
  --> h : i = j
  · subst h; /-> hj : i < b.p;  this : (∏ x ∈ range b.p, if x = i then … else 1) = ((↑(Multiset.count i n) + 1) * (2 * b.κ i + ↑(Multiset.count i n)))⁻¹  ⊢ ∏ t ∈ range (Multiset.count i (i ::ₘ n)), ((↑t + 1) * (2 * b.κ i + ↑t))⁻¹ = … * if i = i then … else 1 -/ rw [Multiset.count_cons_self, prod_range_succ, if_pos rfl]
  --> h : ¬i = j
  · rw [Multiset.count_cons_of_ne h, if_neg h, mul_one]
lemma gam_cons {j} (hj : j < b.p) (n : Cfg) : b.gam (j ::ₘ n) = b.gam n + b.rho j n / 2 := by
  have := sum_ite_eq' (range b.p) j fun j => b.rho j n / 2
  --> this : (∑ x ∈ range b.p, if x = j then b.rho x n / 2 else 0) = if j ∈ range b.p then b.rho j n / 2 else 0
  rw [if_pos (mem_range.2 hj)] at this
  --> this : (∑ x ∈ range b.p, if x = j then b.rho x n / 2 else 0) = b.rho j n / 2
  rw [← this, gam, gam, ← sum_add_distrib]
  --> ⊢ ∑ j_1 ∈ range b.p, ∑ t ∈ range (Multiset.count j_1 (j ::ₘ n)), ↑t * (2 * b.κ j_1 + ↑t - 1) / 2 = ∑ x ∈ range b.p, (∑ t ∈ range (Multiset.count x n), ↑t * (2 * b.κ x + ↑t - 1) / 2 + if x = j then b.rho x n / 2 else 0)
  refine sum_congr rfl fun i _ => ?_
  --> i : ℕ;  x✝ : i ∈ range b.p
  --> ⊢ ∑ t ∈ range (Multiset.count i (j ::ₘ n)), ↑t * (2 * b.κ i + ↑t - 1) / 2 = ∑ t ∈ range (Multiset.count i n), ↑t * (2 * b.κ i + ↑t - 1) / 2 + if i = j then b.rho i n / 2 else 0
  by_cases h : i = j
  --> h : i = j
  · subst h; /-> hj : i < b.p;  this : (∑ x ∈ range b.p, if x = i then b.rho x n / 2 else 0) = b.rho i n / 2  ⊢ ∑ t ∈ range (Multiset.count i (i ::ₘ n)), ↑t * (2 * b.κ i + ↑t - 1) / 2 = … + if i = i then b.rho i n / 2 else 0 -/ rw [Multiset.count_cons_self, sum_range_succ, if_pos rfl, rho]
  --> h : ¬i = j
  · rw [Multiset.count_cons_of_ne h, if_neg h, add_zero]
lemma wt_rho {j} (hj : j < b.p) (n : Cfg) : b.wt (j ::ₘ n) * b.rho j (j ::ₘ n) = b.wt n := by
  have := b.κ_pos j
  --> this : 0 < b.κ j
  rw [b.wt_cons hj, rho, Multiset.count_cons_self]; push_cast; field_simp; /-> ⊢ b.wt n * (2 * b.κ j + (↑(Multiset.count j n) + 1) - 1) = b.wt n * (2 * b.κ j + ↑(Multiset.count j n)) -/ ring

lemma av_congr {k f g} (h : ∀ n ∈ b.lev k, f n = g n) : b.av k f = b.av k g :=
  sum_congr rfl fun n hn => by rw [h n hn]
lemma av_add (k) (f g : Cfg → ℝ) : b.av k (fun n => f n + g n) = b.av k f + b.av k g := by
  simp only [av, mul_add, sum_add_distrib]
lemma av_smul (k) (a : ℝ) (f : Cfg → ℝ) : b.av k (fun n => a * f n) = a * b.av k f := by
  simp only [av, mul_sum, mul_left_comm]
lemma av_sum (k) (s : Finset ℕ) (f : ℕ → Cfg → ℝ) :
    b.av k (fun n => ∑ j ∈ s, f j n) = ∑ j ∈ s, b.av k (f j) := by
  simp only [av, mul_sum]; /-> ⊢ ∑ x ∈ b.lev k, ∑ i ∈ s, b.wt x * f i x = ∑ j ∈ s, ∑ n ∈ b.lev k, b.wt n * f j n -/ exact sum_comm
lemma av_nonneg {k f} (h : ∀ n, 0 ≤ f n) : 0 ≤ b.av k f :=
  sum_nonneg fun n _ => mul_nonneg (b.wt_pos n).le (h n)
lemma av_null {k f} (h : ∀ n ∈ b.lev k, f n = 0) : b.av k f = 0 :=
  sum_eq_zero fun n hn => by simp [h n hn]
lemma av_zero (f) : b.av 0 f = 0 := by simp [av, lev_zero]
lemma av_one (f) : b.av 1 f = f 0 := by simp [av, lev_one, wt]

lemma av_rho {j} (hj : j < b.p) (k) (g : Cfg → ℝ) :
    b.av (k+1) (fun n => b.rho j n * g n) = b.av k fun ν => g (j ::ₘ ν) := by
  symm
  --> ⊢ (b.av k fun ν => g (j ::ₘ ν)) = b.av (k + 1) fun n => b.rho j n * g n
  refine sum_of_injOn (j ::ₘ ·) (fun _ _ _ _ h => by simpa using h)
    (fun n hn => cons_lev hn hj) (fun n hn h => ?_) fun n _ => ?_
  --> n : Cfg;  hn : n ∈ b.lev (k + 1);  h : n ∉ (fun x => j ::ₘ x) '' ↑(b.lev k)
  --> ⊢ b.wt n * (fun n => b.rho j n * g n) n = 0
  · have : j ∉ n := fun e => h ⟨_, erase_lev hn e, Multiset.cons_erase e⟩
    simp [b.rho_zero this]
  --> n : Cfg;  x✝ : n ∈ b.lev k
  --> ⊢ b.wt n * (fun ν => g (j ::ₘ ν)) n = b.wt (j ::ₘ n) * (fun n => b.rho j n * g n) (j ::ₘ n)
  · rw [← mul_assoc, b.wt_rho hj]

lemma av_Phi (k) (g x : Cfg → ℝ) : b.av (k+1) (fun n => g n * b.Phi x n) =
    b.av k fun ν => -∑ j ∈ range b.p, g (j ::ₘ ν) * mid j x ν := by
  simp only [Phi, ← sum_neg_distrib, mul_sum, av_sum]
  --> ⊢ (∑ j ∈ range b.p, b.av (k + 1) fun n => g n * -(b.rho j n * mid j x (Multiset.erase n j))) = ∑ j ∈ range b.p, b.av k fun n => -(g (j ::ₘ n) * mid j x n)
  refine sum_congr rfl fun j hj => ?_
  --> j : ℕ;  hj : j ∈ range b.p  ⊢ (b.av (k + 1) …) = …
  have := b.av_rho (mem_range.1 hj) k fun n => -(g n * mid j x (n.erase j))
  --> this : (b.av (k + 1) fun n => b.rho j n * -(g n * mid j x (Multiset.erase n j))) = b.av k fun ν => -(g (j ::ₘ ν) * mid j x ((j ::ₘ ν).erase j))
  simp only [Multiset.erase_cons_head] at this
  --> this : … = b.av k fun ν => -(g (j ::ₘ ν) * mid j x ν)
  rw [← this]; /-> ⊢ … = b.av (k + 1) fun n => b.rho j n * -(g n * mid j x (Multiset.erase n j)) -/ exact b.av_congr fun n _ => by ring

lemma Phi_lin (a : ℝ) (x y : Cfg → ℝ) (n) :
    b.Phi (fun n => x n - a * y n) n = b.Phi x n - a * b.Phi y n := by
  simp only [Phi, mid_lin, mul_sub, sum_sub_distrib, mul_left_comm _ a, ← mul_sum]; /-> ⊢ -(∑ x_1 ∈ range b.p, b.rho x_1 n * mid x_1 x (Multiset.erase n x_1) - a * ∑ i ∈ range b.p, b.rho i n * mid i y (Multiset.erase n i)) = -∑ j ∈ range b.p, b.rho j n * mid j x (Multiset.erase n j) - a * -∑ j ∈ range b.p, b.rho j n * mid j y (Multiset.erase n j) -/ ring

lemma Phi_cons {i} (hi : i < b.p) (x n) :
    b.Phi x (i ::ₘ n) = b.Phi (fun ν => x (i ::ₘ ν)) n - b.aa i n * mid i x n := by
  have := sum_ite_eq' (range b.p) i fun i => b.aa i n * mid i x n
  --> this : (∑ x_1 ∈ range b.p, if x_1 = i then b.aa x_1 n * mid x_1 x n else 0) = if i ∈ range b.p then b.aa i n * mid i x n else 0
  rw [if_pos (mem_range.2 hi)] at this
  --> this : (∑ x_1 ∈ range b.p, if x_1 = i then b.aa x_1 n * mid x_1 x n else 0) = b.aa i n * mid i x n
  rw [← this, Phi, Phi, ← neg_add', ← sum_add_distrib]
  --> ⊢ -∑ j ∈ range b.p, b.rho j (i ::ₘ n) * mid j x ((i ::ₘ n).erase j) = -∑ x_1 ∈ range b.p, (b.rho x_1 n * mid x_1 (fun ν => x (i ::ₘ ν)) (n.erase x_1) + if x_1 = i then b.aa x_1 n * mid x_1 x n else 0)
  congr 1
  --> ⊢ ∑ j ∈ range b.p, b.rho j (i ::ₘ n) * mid j x ((i ::ₘ n).erase j) = ∑ x_1 ∈ range b.p, (b.rho x_1 n * mid x_1 (fun ν => x (i ::ₘ ν)) (n.erase x_1) + if x_1 = i then b.aa x_1 n * mid x_1 x n else 0)
  refine sum_congr rfl fun j _ => ?_
  --> j : ℕ;  x✝ : j ∈ range b.p
  --> ⊢ … = b.rho j n * mid j (fun ν => x (i ::ₘ ν)) (n.erase j) + if j = i then b.aa j n * mid j x n else 0
  rw [mid_cons]
  --> ⊢ … = b.rho j n * mid j x (i ::ₘ n.erase j) + …
  by_cases h : j = i
  --> h : j = i
  · subst h
    --> hi : j < b.p
    --> this : (∑ x_1 ∈ range b.p, if x_1 = j then b.aa x_1 n * mid x_1 x n else 0) = b.aa j n * mid j x n
    --> ⊢ b.rho j (j ::ₘ n) * mid j x ((j ::ₘ n).erase j) = b.rho j n * mid j x (j ::ₘ n.erase j) + if j = j then b.aa j n * mid j x n else 0
    by_cases e : j ∈ n
    --> e : j ∈ n
    · simp [rho, aa, Multiset.cons_erase e]; /-> ⊢ (↑(Multiset.count j n) + 1) * (2 * b.κ j + (↑(Multiset.count j n) + 1) - 1) * mid j x n = ↑(Multiset.count j n) * (2 * b.κ j + ↑(Multiset.count j n) - 1) * mid j x n + 2 * (b.κ j + ↑(Multiset.count j n)) * mid j x n -/ ring
    --> e : j ∉ n
    · simp [rho, aa, e]
  --> h : ¬j = i
  · simp [rho, h, Multiset.erase_cons_tail _ (Ne.symm h)]

lemma tl_Phi {l} (hl : l ≤ b.p) (x n) :
    tl l (b.Phi x) n = b.Phi (tl l x) n + ∑ j ∈ range l, b.aa j n * mid j x n := by
  induction l with
  --> hl : 0 ≤ b.p  ⊢ tl 0 (b.Phi x) n = b.Phi (tl 0 x) n + ∑ j ∈ range 0, b.aa j n * mid j x n
  | zero => simp [tl_zero, show tl 0 x = x from funext (tl_zero x)]
  | succ l ih =>
    --> ih : l ≤ b.p → tl l (b.Phi x) n = b.Phi (tl l x) n + ∑ j ∈ range l, b.aa j n * mid j x n
    --> hl : l + 1 ≤ b.p
    --> ⊢ tl (l + 1) (b.Phi x) n = b.Phi (tl (l + 1) x) n + ∑ j ∈ range (l + 1), b.aa j n * mid j x n
    rw [tl_succ, ih (by omega), b.Phi_cons hl, tl_succ' l x, Phi_lin, sum_range_succ]; /-> ⊢ b.Phi (tl l x) n + ∑ j ∈ range l, b.aa j n * mid j x n - (b.Phi (fun ν => x (l ::ₘ ν)) n - b.aa l n * mid l x n) = b.Phi (tl l x) n - 1 * b.Phi (fun ν => x (l ::ₘ ν)) n + (∑ x_1 ∈ range l, b.aa x_1 n * mid x_1 x n + b.aa l n * mid l x n) -/ ring

lemma mid_Phi {l} (hl : l < b.p) (x n) : mid l (b.Phi x) n = b.Phi (mid l x) n +
    (∑ j ∈ range l, b.aa j n * mid j x n + b.aa l n * mid l x n / 2) := by
  rw [mid, b.tl_Phi hl.le, b.Phi_cons hl, mid_eq l x, Phi_lin]; /-> ⊢ b.Phi (tl l x) n + ∑ j ∈ range l, b.aa j n * mid j x n - (b.Phi (fun ν => x (l ::ₘ ν)) n - b.aa l n * (fun ν => tl l x ν - 1 / 2 * x (l ::ₘ ν)) n) / 2 = b.Phi (tl l x) n - 1 / 2 * b.Phi (fun ν => x (l ::ₘ ν)) n + (∑ j ∈ range l, b.aa j n * mid j x n + b.aa l n * (fun ν => tl l x ν - 1 / 2 * x (l ::ₘ ν)) n / 2) -/ ring

lemma mass_id (k) (x x' : Cfg → ℝ) (h : ∀ n ∈ b.lev (k+1), x' n = b.Phi x n) :
    2 * b.ip (k+1) x x' + b.ip k x x = b.ip k (tl b.p x) (tl b.p x) := by
  rw [ip, b.av_congr (g := fun n => x n * b.Phi x n) fun n hn => by rw [h n hn], av_Phi, ip,
    ← av_smul, ← av_add]
  --> ⊢ (b.av k fun n => 2 * -∑ j ∈ range b.p, x (j ::ₘ n) * mid j x n + x n * x n) = b.ip k (tl b.p x) (tl b.p x)
  exact b.av_congr fun n _ => by rw [tele]; /-> n : Cfg;  x✝ : n ∈ b.lev k  ⊢ 2 * -((x n ^ 2 - tl b.p x n ^ 2) / 2) + x n * x n = tl b.p x n * tl b.p x n -/ ring

/-- The dissipation identity behind Bessel's inequality for the energy. -/
lemma energy_id (m) (x x' : Cfg → ℝ) (h : ∀ n ∈ b.lev (m+2), x' n = b.Phi x n) :
    2 * b.Fb (m+1) x x' + b.Fb m x x + b.av (m+1) (fun n => (x' n - b.Phi x n) ^ 2) + b.ip m x x =
    b.Fb m (tl b.p x) (tl b.p x) + b.av (m+1) (fun n => (tl b.p x' n - b.Phi (tl b.p x) n) ^ 2) +
      b.av m fun n => tl b.p (tl b.p x) n ^ 2 := by
  have ht : ∀ l ≤ b.p, ∀ n ∈ b.lev (m+1), tl l x' n = tl l (b.Phi x) n + (x' n - b.Phi x n) := by
    intro l hl n hn
    --> l : ℕ;  hl : l ≤ b.p;  n : Cfg;  hn : n ∈ b.lev (m + 1)
    rw [tl, tl, sum_congr rfl fun j hj => h _ (cons_lev hn ((mem_range.1 hj).trans_le hl))]; /-> ⊢ x' n - ∑ j ∈ range l, b.Phi x (j ::ₘ n) = b.Phi x n - ∑ j ∈ range l, b.Phi x (j ::ₘ n) + (x' n - b.Phi x n) -/ ring
  have e1 : 2 * b.av (m+1) (fun ν => ∑ l ∈ range b.p, b.aa l ν * (mid l x ν * mid l x' ν)) +
      b.av (m+1) (fun n => (x' n - b.Phi x n) ^ 2) =
      2 * b.av (m+1) (fun ν => ∑ l ∈ range b.p, b.aa l ν * mid l x ν * b.Phi (mid l x) ν) +
      b.av (m+1) (fun n => (tl b.p x' n - b.Phi (tl b.p x) n) ^ 2) := by
    simp only [← av_smul, ← av_add]
    --> ⊢ (b.av (m + 1) fun n => 2 * ∑ l ∈ range b.p, b.aa l n * (mid l x n * mid l x' n) + (x' n - b.Phi x n) ^ 2) = b.av (m + 1) fun n => 2 * ∑ l ∈ range b.p, b.aa l n * mid l x n * b.Phi (mid l x) n + …
    refine b.av_congr fun n hn => ?_
    --> n : Cfg;  hn : n ∈ b.lev (m + 1)
    --> ⊢ 2 * ∑ l ∈ range b.p, b.aa l n * (mid l x n * mid l x' n) + (x' n - b.Phi x n) ^ 2 = 2 * ∑ l ∈ range b.p, b.aa l n * mid l x n * b.Phi (mid l x) n + (tl b.p x' n - b.Phi (tl b.p x) n) ^ 2
    have : ∀ l ∈ range b.p, b.aa l n * (mid l x n * mid l x' n) =
        b.aa l n * mid l x n * b.Phi (mid l x) n + b.aa l n * mid l x n *
        (∑ j ∈ range l, b.aa j n * mid j x n + b.aa l n * mid l x n / 2) +
        b.aa l n * mid l x n * (x' n - b.Phi x n) := by
      intro l hl
      --> l : ℕ;  hl : l ∈ range b.p
      rw [mem_range] at hl
      --> hl : l < b.p
      have : mid l x' n = mid l (b.Phi x) n + (x' n - b.Phi x n) := by
        rw [mid, mid, ht l hl.le n hn, h _ (cons_lev hn hl)]; /-> ⊢ tl l (b.Phi x) n + (x' n - b.Phi x n) - b.Phi x (l ::ₘ n) / 2 = tl l (b.Phi x) n - b.Phi x (l ::ₘ n) / 2 + (x' n - b.Phi x n) -/ ring
      rw [this, b.mid_Phi hl]; /-> ⊢ b.aa l n * (mid l x n * (b.Phi (mid l x) n + … + (x' n - b.Phi x n))) = b.aa l n * mid l x n * b.Phi (mid l x) n + b.aa l n * mid l x n * (∑ j ∈ range l, b.aa j n * mid j x n + b.aa l n * mid l x n / 2) + … -/ ring
    rw [sum_congr rfl this, sum_add_distrib, sum_add_distrib, ← sum_mul,
      square_sum b.p fun l => b.aa l n * mid l x n, ht _ le_rfl n hn, b.tl_Phi le_rfl]
    --> ⊢ 2 * (∑ x_1 ∈ range b.p, b.aa x_1 n * mid x_1 x n * b.Phi (mid x_1 x) n + (∑ l ∈ range b.p, b.aa l n * mid l x n) ^ 2 / 2 + (∑ i ∈ range b.p, b.aa i n * mid i x n) * (x' n - b.Phi x n)) + (x' n - b.Phi x n) ^ 2 = … + (b.Phi (tl b.p x) n + ∑ j ∈ range b.p, b.aa j n * mid j x n + (x' n - b.Phi x n) - b.Phi (tl b.p x) n) ^ 2
    ring
  have e2 : 2 * b.av (m+2) (fun n => b.gam n * (x n * x' n)) +
      b.av (m+1) (fun n => b.gam n * (x n * x n)) +
      b.av (m+1) (fun n => ∑ j ∈ range b.p, b.rho j n * (x (j ::ₘ n) * mid j x n)) =
      b.av (m+1) (fun n => b.gam n * (tl b.p x n * tl b.p x n)) := by
    rw [b.av_congr (g := fun n => b.gam n * x n * b.Phi x n) fun n hn => by rw [h n hn, mul_assoc],
      av_Phi]
    --> ⊢ (((2 * b.av (m + 1) fun ν => -∑ j ∈ range b.p, b.gam (j ::ₘ ν) * x (j ::ₘ ν) * mid j x ν) + …) + …) = …
    simp only [← av_smul, ← av_add]
    --> ⊢ (b.av (m + 1) fun n => 2 * -∑ j ∈ range b.p, b.gam (j ::ₘ n) * x (j ::ₘ n) * mid j x n + b.gam n * (x n * x n) + …) = …
    refine b.av_congr fun n _ => ?_
    --> n : Cfg;  x✝ : n ∈ b.lev (m + 1)  ⊢ … = b.gam n * (tl b.p x n * tl b.p x n)
    have : ∀ j ∈ range b.p, b.gam (j ::ₘ n) * x (j ::ₘ n) * mid j x n =
        b.gam n * (x (j ::ₘ n) * mid j x n) + (1/2) * (b.rho j n * (x (j ::ₘ n) * mid j x n)) :=
      fun j hj => by rw [b.gam_cons (mem_range.1 hj)]; /-> j : ℕ;  hj : j ∈ range b.p  ⊢ (b.gam n + b.rho j n / 2) * x (j ::ₘ n) * mid j x n = b.gam n * (x (j ::ₘ n) * mid j x n) + 1 / 2 * (b.rho j n * (x (j ::ₘ n) * mid j x n)) -/ ring
    rw [sum_congr rfl this, sum_add_distrib, ← mul_sum, ← mul_sum, tele]; /-> ⊢ 2 * -(b.gam n * ((x n ^ 2 - tl b.p x n ^ 2) / 2) + 1 / 2 * ∑ i ∈ range b.p, b.rho i n * (x (i ::ₘ n) * mid i x n)) + b.gam n * (x n * x n) + … = b.gam n * (tl b.p x n * tl b.p x n) -/ ring
  have e3 : 2 * b.av (m+1) (fun ν => ∑ l ∈ range b.p, b.aa l ν * mid l x ν * b.Phi (mid l x) ν) +
      (-1) * b.av (m+1) (fun n => ∑ j ∈ range b.p, b.rho j n * (x (j ::ₘ n) * mid j x n)) +
      b.av m (fun ν => ∑ l ∈ range b.p, b.aa l ν * (mid l x ν * mid l x ν)) +
      b.av m (fun ν => ∑ l ∈ range b.p, mid l x (l ::ₘ ν) * (4 * mid l (mid l x) ν + x (l ::ₘ l ::ₘ ν))) =
      b.av m (fun ν => ∑ l ∈ range b.p, b.aa l ν * (mid l (tl b.p x) ν * mid l (tl b.p x) ν)) := by
    simp only [av_sum, mul_sum, ← sum_add_distrib]
    --> ⊢ ∑ x_1 ∈ range b.p, ((((2 * b.av (m + 1) fun n => b.aa x_1 n * mid x_1 x n * b.Phi (mid x_1 x) n) + -1 * b.av (m + 1) fun n => b.rho x_1 n * (x (x_1 ::ₘ n) * mid x_1 x n)) + b.av m fun n => b.aa x_1 n * (mid x_1 x n * mid x_1 x n)) + b.av m fun n => mid x_1 x (x_1 ::ₘ n) * (4 * mid x_1 (mid x_1 x) n + x (x_1 ::ₘ x_1 ::ₘ n))) = ∑ j ∈ range b.p, b.av m fun n => b.aa j n * (mid j (tl b.p x) n * mid j (tl b.p x) n)
    refine sum_congr rfl fun l hl => ?_
    --> l : ℕ;  hl : l ∈ range b.p
    --> ⊢ ((((2 * b.av (m + 1) fun n => b.aa l n * mid l x n * b.Phi (mid l x) n) + -1 * b.av (m + 1) fun n => b.rho l n * (x (l ::ₘ n) * mid l x n)) + b.av m fun n => b.aa l n * (mid l x n * mid l x n)) + b.av m fun n => mid l x (l ::ₘ n) * (4 * mid l (mid l x) n + x (l ::ₘ l ::ₘ n))) = b.av m fun n => b.aa l n * (mid l (tl b.p x) n * mid l (tl b.p x) n)
    rw [av_Phi, b.av_rho (mem_range.1 hl)]
    --> ⊢ ((((2 * b.av m fun ν => -∑ j ∈ range b.p, b.aa l (j ::ₘ ν) * mid l x (j ::ₘ ν) * mid j (mid l x) ν) + -1 * b.av m fun ν => x (l ::ₘ l ::ₘ ν) * mid l x (l ::ₘ ν)) + …) + …) = …
    simp only [← av_smul, ← av_add]
    --> ⊢ (b.av m fun n => 2 * -∑ j ∈ range b.p, b.aa l (j ::ₘ n) * mid l x (j ::ₘ n) * mid j (mid l x) n + -1 * (x (l ::ₘ l ::ₘ n) * mid l x (l ::ₘ n)) + b.aa l n * (mid l x n * mid l x n) + …) = …
    refine b.av_congr fun n _ => ?_
    --> n : Cfg;  x✝ : n ∈ b.lev m
    --> ⊢ 2 * -∑ j ∈ range b.p, b.aa l (j ::ₘ n) * mid l x (j ::ₘ n) * mid j (mid l x) n + -1 * (x (l ::ₘ l ::ₘ n) * mid l x (l ::ₘ n)) + b.aa l n * (mid l x n * mid l x n) + mid l x (l ::ₘ n) * (4 * mid l (mid l x) n + x (l ::ₘ l ::ₘ n)) = b.aa l n * (mid l (tl b.p x) n * mid l (tl b.p x) n)
    have : ∀ j ∈ range b.p, b.aa l (j ::ₘ n) * mid l x (j ::ₘ n) * mid j (mid l x) n =
        b.aa l n * (mid l x (j ::ₘ n) * mid j (mid l x) n) +
        if l = j then 2 * mid l x (j ::ₘ n) * mid j (mid l x) n else 0 := by
      intro j _
      --> j : ℕ;  a✝ : j ∈ range b.p
      by_cases e : l = j <;> simp [aa, e] <;> ring
    have c : tl b.p (mid l x) n = mid l (tl b.p x) n := by
      simp only [mid, tl, sum_sub_distrib, ← sum_div, Multiset.cons_swap l]
      --> ⊢ x n - ∑ j ∈ range l, x (j ::ₘ n) - x (l ::ₘ n) / 2 - (∑ j ∈ range b.p, x (j ::ₘ n) - ∑ x_1 ∈ range b.p, ∑ j ∈ range l, x (j ::ₘ x_1 ::ₘ n) - (∑ i ∈ range b.p, x (i ::ₘ l ::ₘ n)) / 2) = x n - ∑ j ∈ range b.p, x (j ::ₘ n) - (∑ j ∈ range l, x (j ::ₘ n) - ∑ x_1 ∈ range l, ∑ j ∈ range b.p, x (j ::ₘ x_1 ::ₘ n)) - (x (l ::ₘ n) - ∑ i ∈ range b.p, x (i ::ₘ l ::ₘ n)) / 2
      rw [sum_comm, sum_congr rfl fun i _ => sum_congr rfl fun j _ =>
        congrArg x (Multiset.cons_swap i j n)]
      --> ⊢ … - (∑ j ∈ range b.p, x (j ::ₘ n) - ∑ i ∈ range l, ∑ j ∈ range b.p, x (j ::ₘ i ::ₘ n) - …) = …
      ring
    rw [sum_congr rfl this, sum_add_distrib, ← mul_sum, tele, sum_ite_eq, if_pos hl, c]; /-> ⊢ 2 * -(b.aa l n * ((mid l x n ^ 2 - mid l (tl b.p x) n ^ 2) / 2) + 2 * mid l x (l ::ₘ n) * mid l (mid l x) n) + … + b.aa l n * (mid l x n * mid l x n) + … = … -/ ring
  have e4 : b.av m (fun ν => x ν ^ 2 - tl b.p (tl b.p x) ν ^ 2) +
      b.av m (fun n => tl b.p (tl b.p x) n ^ 2) = b.ip m x x := by
    rw [← av_add]; /-> ⊢ (b.av m fun n => x n ^ 2 - tl b.p (tl b.p x) n ^ 2 + tl b.p (tl b.p x) n ^ 2) = b.ip m x x -/ exact b.av_congr fun n _ => by ring
  simp only [corner] at e3
  --> e3 : (… + b.av m fun ν => x ν ^ 2 - tl b.p (tl b.p x) ν ^ 2) = …
  simp only [Fb]
  linarith

/-- The configurations of `m` or `m - 1` particles. -/
def two (m : ℕ) : Set Cfg := {n | n ∈ b.lev m ∨ n ∈ b.lev (m+1)}
variable {b} in
lemma two_l {m n} (h : n ∈ b.lev m) : n ∈ b.two m := Or.inl h
variable {b} in
lemma two_r {m n} (h : n ∈ b.lev (m+1)) : n ∈ b.two m := Or.inr h
variable {b} in
lemma card_two {m n} (h : n ∈ b.two m) : n.card ≤ m := by
  rcases h with h | h <;> have := card_lev h <;> omega

lemma lin_tl {m l ν} (h : ν ∈ b.lev m) (hl : l ≤ b.p) : Lin (b.two m) fun x => tl l x ν :=
  (Lin.ev (two_l h)).sub (.sum fun _ hj => .ev (two_r (cons_lev h ((mem_range.1 hj).trans_le hl))))
lemma lin_mid {m l ν} (h : ν ∈ b.lev m) (hl : l < b.p) : Lin (b.two m) fun x => mid l x ν := by
  simp only [mid_eq]
  --> ⊢ Lin (b.two m) fun x => tl l x ν - 1 / 2 * x (l ::ₘ ν)
  exact (b.lin_tl h hl.le).sub (.smul _ (.ev (two_r (cons_lev h hl))))
lemma lin_Phi {m n} (h : n ∈ b.lev (m+1)) : Lin (b.two m) fun x => b.Phi x n := by
  simp only [Phi, ← zero_sub]
  --> ⊢ Lin (b.two m) fun x => 0 - ∑ j ∈ range b.p, b.rho j n * mid j x (Multiset.erase n j)
  refine Lin.zero.sub (.sum fun j hj => ?_)
  --> j : ℕ;  hj : j ∈ range b.p  ⊢ Lin (b.two m) fun x => b.rho j n * mid j x (Multiset.erase n j)
  by_cases e : j ∈ n
  --> e : j ∈ n
  · exact (b.lin_mid (erase_lev h e) (mem_range.1 hj)).smul _
  --> e : j ∉ n
  · simpa [b.rho_zero e] using Lin.zero
lemma bil_av {α : Type} {X : Set α} {k} {F : Cfg → (α → ℝ) → (α → ℝ) → ℝ}
    (h : ∀ n ∈ b.lev k, Bil X (F n)) : Bil X fun x y => b.av k fun n => F n x y :=
  .sum fun n hn => (h n hn).smul (b.wt_pos n).le
lemma bil_ip (k) : Bil {n | n ∈ b.lev k} (b.ip k) := b.bil_av fun _ hn => .sq (.ev hn)
lemma bil_Fb (m) : Bil (b.two m) (b.Fb m) :=
  (b.bil_av fun _ hn => .sum fun _ hl =>
    (Bil.sq (b.lin_mid hn (mem_range.1 hl))).smul (b.aa_pos _ _).le).add
  (b.bil_av fun n hn => (Bil.sq (.ev (two_r hn))).smul (b.gam_nonneg n))

end Modes
end Atom
end

/-! ## Integrals along rays, of functions that decay in a cone -/
noncomputable section
namespace Atom
open Filter Topology Set

variable {E : Type} [NormedAddCommGroup E] [NormedSpace ℝ E]

def Decays (S : Set E) (ℓ : E → ℝ) (f : E → ℝ) : Prop :=
  Continuous f ∧ ∀ R, ∃ C, 0 ≤ C ∧ ∀ z, ‖z‖ ≤ R → ∀ y ∈ S, |f (z + y)| ≤ C * Real.exp (-ℓ y)

section
variable {S : Set E} {ℓ ℓ' f g : E → ℝ}
lemma Decays.zero : Decays S ℓ fun _ => 0 := ⟨continuous_const, fun _ => ⟨0, by simp⟩⟩
lemma Decays.add (hf : Decays S ℓ f) (hg : Decays S ℓ g) : Decays S ℓ fun z => f z + g z := by
  refine ⟨hf.1.add hg.1, fun R => ?_⟩
  --> R : ℝ
  --> ⊢ ∃ C, 0 ≤ C ∧ ∀ (z : E), ‖z‖ ≤ R → ∀ y ∈ S, |(fun z => f z + g z) (z + y)| ≤ C * Real.exp (-ℓ y)
  obtain ⟨C, c, h⟩ := hf.2 R; obtain ⟨D, d, k⟩ := hg.2 R
  --> C : ℝ;  c : 0 ≤ C;  h : ∀ (z : E), ‖z‖ ≤ R → ∀ y ∈ S, |f (z + y)| ≤ C * Real.exp (-ℓ y);  D : ℝ
  --> d : 0 ≤ D;  k : ∀ (z : E), ‖z‖ ≤ R → ∀ y ∈ S, |g (z + y)| ≤ D * Real.exp (-ℓ y)
  exact ⟨C + D, by positivity, fun z hz y hy => (abs_add_le _ _).trans
    (by linarith [h z hz y hy, k z hz y hy])⟩
lemma Decays.mul {ℓ'' : E → ℝ} (hf : Decays S ℓ f) (hg : Decays S ℓ' g)
    (e : ∀ y ∈ S, ℓ'' y ≤ ℓ y + ℓ' y) : Decays S ℓ'' fun z => f z * g z := by
  refine ⟨hf.1.mul hg.1, fun R => ?_⟩
  --> R : ℝ
  --> ⊢ ∃ C, 0 ≤ C ∧ ∀ (z : E), ‖z‖ ≤ R → ∀ y ∈ S, |(fun z => f z * g z) (z + y)| ≤ C * Real.exp (-ℓ'' y)
  obtain ⟨C, c, h⟩ := hf.2 R; obtain ⟨D, d, k⟩ := hg.2 R
  --> C : ℝ;  c : 0 ≤ C;  h : ∀ (z : E), ‖z‖ ≤ R → ∀ y ∈ S, |f (z + y)| ≤ C * Real.exp (-ℓ y);  D : ℝ
  --> d : 0 ≤ D;  k : ∀ (z : E), ‖z‖ ≤ R → ∀ y ∈ S, |g (z + y)| ≤ D * Real.exp (-ℓ' y)
  refine ⟨C * D, by positivity, fun z hz y hy => ?_⟩
  --> z : E;  hz : ‖z‖ ≤ R;  y : E;  hy : y ∈ S
  --> ⊢ |(fun z => f z * g z) (z + y)| ≤ C * D * Real.exp (-ℓ'' y)
  rw [abs_mul]
  --> ⊢ |f (z + y)| * |g (z + y)| ≤ C * D * Real.exp (-ℓ'' y)
  refine (mul_le_mul (h z hz y hy) (k z hz y hy) (abs_nonneg _) (by positivity)).trans ?_
  --> ⊢ C * Real.exp (-ℓ y) * (D * Real.exp (-ℓ' y)) ≤ C * D * Real.exp (-ℓ'' y)
  rw [mul_mul_mul_comm, ← Real.exp_add]
  --> ⊢ C * D * Real.exp (-ℓ y + -ℓ' y) ≤ C * D * Real.exp (-ℓ'' y)
  gcongr; /-> ⊢ -ℓ y + -ℓ' y ≤ -ℓ'' y -/ linarith [e y hy]
lemma Decays.const (a : ℝ) : Decays S (fun _ => 0) fun _ : E => a :=
  ⟨continuous_const, fun _ => ⟨|a|, by simp⟩⟩
lemma Decays.smul (a : ℝ) (hf : Decays S ℓ f) : Decays S ℓ fun z => a * f z :=
  (Decays.const a).mul hf (by simp)
end

lemma sum_closed {α ι : Type} {P : (α → ℝ) → Prop} (h0 : P fun _ => 0)
    (ha : ∀ {f g}, P f → P g → P fun z => f z + g z) {s : Finset ι} {f : ι → α → ℝ}
    (h : ∀ i ∈ s, P (f i)) : P fun z => ∑ i ∈ s, f i z := by
  induction s using Finset.cons_induction with
  | empty => simpa using h0
  | cons a s _ ih =>
    simp only [Finset.sum_cons]; exact ha (h a (by simp)) (ih fun i hi => h i (by simp [hi]))

structure Cone (E : Type) [NormedAddCommGroup E] [NormedSpace ℝ E] where
  S : Set E
  ℓ : E →L[ℝ] ℝ
  zero : 0 ∈ S
  add : ∀ y ∈ S, ∀ v ∈ S, ∀ t : ℝ, 0 ≤ t → y + t • v ∈ S
  nonneg : ∀ y ∈ S, 0 ≤ ℓ y

def Cone.dirs (c : Cone E) : Set E := {v | v ∈ c.S ∧ 0 < c.ℓ v}
def Dec (c : Cone E) (f : E → ℝ) : Prop := Decays c.S c.ℓ f
def G (q : ℝ) (v : E) (f : E → ℝ) (z : E) : ℝ := ∫ t in Ioi (0:ℝ), Real.exp (-q * t) * f (z + t • v)

variable {c : Cone E} {f g f' g' : E → ℝ} {v w : E} {q r : ℝ}

lemma Dec.zero : Dec c fun _ => 0 := Decays.zero
lemma Dec.add (hf : Dec c f) (hg : Dec c g) : Dec c fun z => f z + g z := Decays.add hf hg
lemma Dec.smul (a : ℝ) (hf : Dec c f) : Dec c fun z => a * f z := Decays.smul a hf
lemma Dec.sub (hf : Dec c f) (hg : Dec c g) : Dec c fun z => f z - g z := by
  simpa [sub_eq_add_neg] using hf.add (hg.smul (-1))
lemma Dec.mul (hf : Dec c f) (hg : Dec c g) : Dec c fun z => f z * g z :=
  Decays.mul hf hg fun y hy => by linarith [c.nonneg y hy]
lemma Dec.sq (hf : Dec c f) : Dec c fun z => f z ^ 2 := by simpa only [pow_two] using hf.mul hf
lemma Dec.sum {ι : Type} {s : Finset ι} {f : ι → E → ℝ} (h : ∀ i ∈ s, Dec c (f i)) :
    Dec c fun z => ∑ i ∈ s, f i z := sum_closed Dec.zero Dec.add h

lemma Dec.compact (h : Continuous f) (k : HasCompactSupport f) : Dec c f := by
  refine ⟨h, fun R => ?_⟩
  --> R : ℝ  ⊢ ∃ C, 0 ≤ C ∧ ∀ (z : E), ‖z‖ ≤ R → ∀ y ∈ c.S, |f (z + y)| ≤ C * Real.exp (-c.ℓ y)
  obtain ⟨C, hC⟩ := (k.mul_right (f' := fun z => Real.exp (c.ℓ z))).exists_bound_of_continuous
    (h.mul (by fun_prop))
  --> C : ℝ;  hC : ∀ (x : E), ‖(f * fun z => Real.exp (c.ℓ z)) x‖ ≤ C
  have h0 := (norm_nonneg _).trans (hC 0)
  --> h0 : 0 ≤ C
  refine ⟨C * Real.exp (‖c.ℓ‖ * R), by positivity, fun z hz y _ => ?_⟩
  --> z : E;  hz : ‖z‖ ≤ R;  y : E;  x✝ : y ∈ c.S
  --> ⊢ |f (z + y)| ≤ C * Real.exp (‖c.ℓ‖ * R) * Real.exp (-c.ℓ y)
  have h1 : |f (z + y)| * Real.exp (c.ℓ z + c.ℓ y) ≤ C := by simpa using hC (z + y)
  have h2 := (abs_le.1 (c.ℓ.le_opNorm_of_le hz)).1
  --> h2 : -(‖c.ℓ‖ * R) ≤ c.ℓ z
  refine ((le_div_iff₀ (Real.exp_pos _)).2 h1).trans ?_
  --> ⊢ C / Real.exp (c.ℓ z + c.ℓ y) ≤ C * Real.exp (‖c.ℓ‖ * R) * Real.exp (-c.ℓ y)
  rw [div_eq_mul_inv, ← Real.exp_neg, mul_assoc, ← Real.exp_add]
  --> ⊢ C * Real.exp (-(c.ℓ z + c.ℓ y)) ≤ C * Real.exp (‖c.ℓ‖ * R + -c.ℓ y)
  gcongr; /-> ⊢ -(c.ℓ z + c.ℓ y) ≤ ‖c.ℓ‖ * R + -c.ℓ y -/ linarith

lemma Dec.ray (hf : Dec c f) (hv : v ∈ c.dirs) (hq : 0 ≤ q) (R : ℝ) : ∃ C, 0 ≤ C ∧
    ∀ z, ‖z‖ ≤ R → ∀ y ∈ c.S, ∀ t ∈ Ioi (0:ℝ), ‖Real.exp (-q * t) * f (z + y + t • v)‖ ≤
      C * Real.exp (-c.ℓ y) * Real.exp (-c.ℓ v * t) := by
  obtain ⟨C, h0, h⟩ := hf.2 R
  --> C : ℝ;  h0 : 0 ≤ C;  h : ∀ (z : E), ‖z‖ ≤ R → ∀ y ∈ c.S, |f (z + y)| ≤ C * Real.exp (-c.ℓ y)
  refine ⟨C, h0, fun z hz y hy t (ht : 0 < t) => ?_⟩
  --> z : E;  hz : ‖z‖ ≤ R;  y : E;  hy : y ∈ c.S;  t : ℝ;  ht : 0 < t
  have := h z hz _ (c.add y hy v hv.1 t ht.le)
  --> this : |f (z + (y + t • v))| ≤ C * Real.exp (-c.ℓ (y + t • v))
  rw [Real.norm_eq_abs, abs_mul, Real.abs_exp, add_assoc]
  --> ⊢ Real.exp (-q * t) * |f (z + (y + t • v))| ≤ C * Real.exp (-c.ℓ y) * Real.exp (-c.ℓ v * t)
  refine (mul_le_of_le_one_left (abs_nonneg _) (Real.exp_le_one_iff.2 (by nlinarith))).trans
    (this.trans_eq ?_)
  --> ⊢ C * Real.exp (-c.ℓ (y + t • v)) = C * Real.exp (-c.ℓ y) * Real.exp (-c.ℓ v * t)
  rw [mul_assoc, ← Real.exp_add, map_add, map_smul, smul_eq_mul]; /-> ⊢ C * Real.exp (-(c.ℓ y + t * c.ℓ v)) = C * Real.exp (-c.ℓ y + -c.ℓ v * t) -/ ring_nf

lemma Dec.int (hf : Dec c f) (hv : v ∈ c.dirs) (hq : 0 ≤ q) (z : E) :
    IntegrableOn (fun t : ℝ => Real.exp (-q * t) * f (z + t • v)) (Ioi 0) := by
  obtain ⟨C, _, h⟩ := hf.ray hv hq ‖z‖
  --> C : ℝ;  left✝ : 0 ≤ C
  --> h : ∀ (z_1 : E), ‖z_1‖ ≤ ‖z‖ → ∀ y ∈ c.S, ∀ t ∈ Ioi 0, ‖Real.exp (-q * t) * f (z_1 + y + t • v)‖ ≤ C * Real.exp (-c.ℓ y) * Real.exp (-c.ℓ v * t)
  have := hf.1
  --> this : Continuous[PseudoMetricSpace.toUniformSpace.toTopologicalSpace, _] f
  refine ((exp_neg_integrableOn_Ioi 0 hv.2).const_mul C).mono'
    (Continuous.aestronglyMeasurable (by fun_prop))
    (ae_restrict_of_forall_mem measurableSet_Ioi fun t ht => ?_)
  --> t : ℝ;  ht : t ∈ Ioi 0  ⊢ ‖Real.exp (-q * t) * f (z + t • v)‖ ≤ C * Real.exp (-c.ℓ v * t)
  simpa using h z le_rfl 0 c.zero t ht

lemma exp_lim (h : 0 < q) : Tendsto (fun t : ℝ => Real.exp (-q * t)) atTop (𝓝 0) :=
  Real.tendsto_exp_atBot.comp (tendsto_id.const_mul_atTop_of_neg (by linarith))

lemma Dec.lim (hf : Dec c f) (hv : v ∈ c.dirs) (z : E) :
    Tendsto (fun t : ℝ => f (z + t • v)) atTop (𝓝 0) := by
  obtain ⟨C, _, h⟩ := hf.ray hv le_rfl ‖z‖
  --> C : ℝ;  left✝ : 0 ≤ C
  --> h : ∀ (z_1 : E), ‖z_1‖ ≤ ‖z‖ → ∀ y ∈ c.S, ∀ t ∈ Ioi 0, ‖Real.exp (-0 * t) * f (z_1 + y + t • v)‖ ≤ C * Real.exp (-c.ℓ y) * Real.exp (-c.ℓ v * t)
  refine squeeze_zero_norm' ((eventually_gt_atTop 0).mono fun t ht => ?_)
    (by simpa only [mul_zero] using (exp_lim hv.2).const_mul C)
  --> t : ℝ;  ht : 0 < t  ⊢ ‖f (z + t • v)‖ ≤ C * Real.exp (-c.ℓ v * t)
  simpa using h z le_rfl 0 c.zero t ht

lemma int_exp (h : 0 < q) : ∫ t in Ioi (0:ℝ), Real.exp (-q * t) = 1 / q := by
  rw [integral_exp_mul_Ioi (by linarith)]; /-> ⊢ -Real.exp (-q * 0) / -q = 1 / q -/ simp

lemma Dec.G (hf : Dec c f) (hv : v ∈ c.dirs) (hq : 0 ≤ q) : Dec c (G q v f) := by
  have := hf.1
  --> this : Continuous[PseudoMetricSpace.toUniformSpace.toTopologicalSpace, _] f
  constructor
  --> ⊢ Continuous[PseudoMetricSpace.toUniformSpace.toTopologicalSpace, _] (Atom.G q v f)
  · refine continuous_iff_continuousAt.2 fun z => ?_
    --> z : E  ⊢ ContinuousAt (Atom.G q v f) z
    obtain ⟨C, _, h⟩ := hf.ray hv hq (‖z‖ + 1)
    --> C : ℝ;  left✝ : 0 ≤ C
    --> h : ∀ (z_1 : E), ‖z_1‖ ≤ ‖z‖ + 1 → ∀ y ∈ c.S, ∀ t ∈ Ioi 0, ‖Real.exp (-q * t) * f (z_1 + y + t • v)‖ ≤ C * Real.exp (-c.ℓ y) * Real.exp (-c.ℓ v * t)
    refine continuousAt_of_dominated (.of_forall fun x => (hf.int hv hq x).1) ?_
      ((exp_neg_integrableOn_Ioi 0 hv.2).const_mul C) (.of_forall fun t => by fun_prop)
    --> ⊢ ∀ᶠ (x : E) in 𝓝 z, ∀ᵐ (a : ℝ) ∂volume.restrict (Ioi 0), ‖Real.exp (-q * a) * f (x + a • v)‖ ≤ C * Real.exp (-c.ℓ v * a)
    filter_upwards [(continuous_norm.tendsto z).eventually (ge_mem_nhds (lt_add_one ‖z‖))] with x hx
    --> x : E;  hx : ‖x‖ ≤ ‖z‖ + 1
    refine ae_restrict_of_forall_mem measurableSet_Ioi fun t ht => ?_
    --> t : ℝ;  ht : t ∈ Ioi 0  ⊢ ‖Real.exp (-q * t) * f (x + t • v)‖ ≤ C * Real.exp (-c.ℓ v * t)
    simpa using h x hx 0 c.zero t ht
  --> ⊢ ∀ (R : ℝ), ∃ C, 0 ≤ C ∧ ∀ (z : E), ‖z‖ ≤ R → ∀ y ∈ c.S, |Atom.G q v f (z + y)| ≤ C * Real.exp (-c.ℓ y)
  · intro R
    --> R : ℝ
    obtain ⟨C, h0, h⟩ := hf.ray hv hq R
    --> C : ℝ;  h0 : 0 ≤ C
    --> h : ∀ (z : E), ‖z‖ ≤ R → ∀ y ∈ c.S, ∀ t ∈ Ioi 0, ‖Real.exp (-q * t) * f (z + y + t • v)‖ ≤ C * Real.exp (-c.ℓ y) * Real.exp (-c.ℓ v * t)
    refine ⟨C / c.ℓ v, div_nonneg h0 hv.2.le, fun z hz y hy => ?_⟩
    --> z : E;  hz : ‖z‖ ≤ R;  y : E;  hy : y ∈ c.S  ⊢ |Atom.G q v f (z + y)| ≤ C / c.ℓ v * Real.exp (-c.ℓ y)
    refine (norm_integral_le_of_norm_le ((exp_neg_integrableOn_Ioi 0 hv.2).const_mul _)
      (ae_restrict_of_forall_mem measurableSet_Ioi (h z hz y hy))).trans_eq ?_
    --> ⊢ ∫ (x : ℝ) in Ioi 0, C * Real.exp (-c.ℓ y) * Real.exp (-c.ℓ v * x) = C / c.ℓ v * Real.exp (-c.ℓ y)
    rw [integral_const_mul, int_exp hv.2]; /-> ⊢ C * Real.exp (-c.ℓ y) * (1 / c.ℓ v) = C / c.ℓ v * Real.exp (-c.ℓ y) -/ ring

lemma G_add (hf : Dec c f) (hg : Dec c g) (hv : v ∈ c.dirs) (hq : 0 ≤ q) :
    G q v (fun z => f z + g z) = fun z => G q v f z + G q v g z := by
  ext z; simp only [G, mul_add]; /-> z : E  ⊢ ∫ (t : ℝ) in Ioi 0, Real.exp (-q * t) * f (z + t • v) + Real.exp (-q * t) * g (z + t • v) = (∫ (t : ℝ) in Ioi 0, Real.exp (-q * t) * f (z + t • v)) + ∫ (t : ℝ) in Ioi 0, Real.exp (-q * t) * g (z + t • v) -/ exact integral_add (hf.int hv hq z) (hg.int hv hq z)
lemma G_smul (a : ℝ) : G q v (fun z => a * f z) = fun z => a * G q v f z := by
  ext z; /-> z : E  ⊢ G q v (fun z => a * f z) z = a * G q v f z -/ simp only [G, mul_left_comm _ a, integral_const_mul]
lemma G_mono (hf : Dec c f) (hg : Dec c g) (hv : v ∈ c.dirs) (h : ∀ z, f z ≤ g z) (z) :
    G 0 v f z ≤ G 0 v g z :=
  integral_mono (hf.int hv le_rfl z) (hg.int hv le_rfl z) fun t => by simpa using h _
lemma G_congr {z} (h : ∀ t : ℝ, 0 ≤ t → f (z + t • v) = g (z + t • v)) : G q v f z = G q v g z :=
  setIntegral_congr_fun measurableSet_Ioi fun t ht => by simp only [h t (le_of_lt ht)]

lemma G_comm (hf : Dec c f) (hv : v ∈ c.dirs) (hw : w ∈ c.dirs) (hq : 0 ≤ q) (hr : 0 ≤ r) :
    G q v (G r w f) = G r w (G q v f) := by
  ext z
  --> z : E  ⊢ G q v (G r w f) z = G r w (G q v f) z
  have := hf.1
  --> this : Continuous[PseudoMetricSpace.toUniformSpace.toTopologicalSpace, _] f
  simp only [G, ← integral_const_mul]
  --> ⊢ ∫ (t : ℝ) (a : ℝ) in Ioi 0, Real.exp (-q * t) * (Real.exp (-r * a) * f (z + t • v + a • w)) = ∫ (t : ℝ) (a : ℝ) in Ioi 0, Real.exp (-r * t) * (Real.exp (-q * a) * f (z + t • w + a • v))
  rw [integral_integral_swap]
  --> ⊢ ∫ (y : ℝ) (x : ℝ) in Ioi 0, Real.exp (-q * x) * (Real.exp (-r * y) * f (z + x • v + y • w)) = …
  · congr 1; ext s; congr 1; ext t; rw [add_right_comm]; /-> s t : ℝ  ⊢ Real.exp (-q * t) * (Real.exp (-r * s) * f (z + s • w + t • v)) = Real.exp (-r * s) * (Real.exp (-q * t) * f (z + s • w + t • v)) -/ ring
  --> ⊢ Integrable (Function.uncurry fun t a => …) ((volume.restrict (Ioi 0)).prod (volume.restrict (Ioi 0)))
  obtain ⟨C, _, h⟩ := hf.ray hw hr ‖z‖
  --> C : ℝ;  left✝ : 0 ≤ C
  --> h : ∀ (z_1 : E), ‖z_1‖ ≤ ‖z‖ → ∀ y ∈ c.S, ∀ t ∈ Ioi 0, ‖Real.exp (-r * t) * f (z_1 + y + t • w)‖ ≤ C * Real.exp (-c.ℓ y) * Real.exp (-c.ℓ w * t)
  refine (((exp_neg_integrableOn_Ioi 0 hv.2).const_mul C).mul_prod
    (exp_neg_integrableOn_Ioi 0 hw.2)).mono' (Continuous.aestronglyMeasurable (by fun_prop)) ?_
  --> ⊢ ∀ᵐ (a : ℝ × ℝ) ∂(volume.restrict (Ioi 0)).prod (volume.restrict (Ioi 0)), ‖Function.uncurry (fun t a => …) a‖ ≤ C * Real.exp (-c.ℓ v * a.1) * Real.exp (-c.ℓ w * a.2)
  rw [Measure.prod_restrict]
  --> ⊢ ∀ᵐ (a : ℝ × ℝ) ∂(volume.prod volume).restrict (Ioi 0 ×ˢ Ioi 0), …
  refine ae_restrict_of_forall_mem (measurableSet_Ioi.prod measurableSet_Ioi) ?_
  --> ⊢ ∀ x ∈ Ioi 0 ×ˢ Ioi 0, ‖Function.uncurry … x‖ ≤ C * Real.exp (-c.ℓ v * x.1) * Real.exp (-c.ℓ w * x.2)
  rintro ⟨s, t⟩ ⟨hs : 0 < s, ht⟩
  --> s t : ℝ;  hs : 0 < s;  ht : (s, t).2 ∈ Ioi 0
  --> ⊢ ‖Function.uncurry … (s, t)‖ ≤ C * Real.exp (-c.ℓ v * (s, t).1) * Real.exp (-c.ℓ w * (s, t).2)
  have := h z le_rfl _ (c.add 0 c.zero v hv.1 s hs.le) t ht
  --> this : ‖Real.exp (-r * t) * f (z + (0 + s • v) + t • w)‖ ≤ C * Real.exp (-c.ℓ (0 + s • v)) * Real.exp (-c.ℓ w * t)
  simp only [Function.uncurry]
  --> ⊢ ‖Real.exp (-q * s) * (Real.exp (-r * t) * f (z + s • v + t • w))‖ ≤ C * Real.exp (-c.ℓ v * s) * Real.exp (-c.ℓ w * t)
  rw [norm_mul]
  --> ⊢ ‖Real.exp (-q * s)‖ * ‖Real.exp (-r * t) * f (z + s • v + t • w)‖ ≤ …
  refine (mul_le_of_le_one_left (norm_nonneg _) (by simp; positivity)).trans ?_
  --> ⊢ ‖Real.exp (-r * t) * f (z + s • v + t • w)‖ ≤ C * Real.exp (-c.ℓ v * s) * Real.exp (-c.ℓ w * t)
  simpa [mul_comm s] using this

/-- `g` is the derivative of `f` along `v`, and both decay. -/
structure Der (c : Cone E) (v : E) (f g : E → ℝ) : Prop where
  l : Dec c f
  r : Dec c g
  d : ∀ z (t : ℝ), HasDerivAt (fun s : ℝ => f (z + s • v)) (g (z + t • v)) t

lemma Der.to (h : Der c v f g) (e : ∀ z, g z = g' z) : Der c v f g' := funext e ▸ h
lemma Der.zero : Der c v (fun _ => 0) fun _ => 0 := ⟨.zero, .zero, fun _ _ => hasDerivAt_const _ _⟩
lemma Der.add (h : Der c v f f') (k : Der c v g g') :
    Der c v (fun z => f z + g z) fun z => f' z + g' z :=
  ⟨h.l.add k.l, h.r.add k.r, fun z t => (h.d z t).add (k.d z t)⟩
lemma Der.sub (h : Der c v f f') (k : Der c v g g') :
    Der c v (fun z => f z - g z) fun z => f' z - g' z :=
  ⟨h.l.sub k.l, h.r.sub k.r, fun z t => (h.d z t).sub (k.d z t)⟩
lemma Der.smul (a : ℝ) (h : Der c v f f') : Der c v (fun z => a * f z) fun z => a * f' z :=
  ⟨h.l.smul a, h.r.smul a, fun z t => (h.d z t).const_mul a⟩
lemma Der.sq (h : Der c v f f') : Der c v (fun z => f z ^ 2) fun z => 2 * (f z * f' z) :=
  ⟨h.l.sq, (h.l.mul h.r).smul 2, fun z t => ((h.d z t).fun_pow 2).congr_deriv (by simp; /-> ⊢ 2 * f (z + t • v) * f' (z + t • v) = 2 * (f (z + t • v) * f' (z + t • v)) -/ ring)⟩

lemma Dec.der (hf : Dec c f) (hv : v ∈ c.dirs) (hq : 0 ≤ q) :
    Der c v (Atom.G q v f) fun z => q * Atom.G q v f z - f z := by
  refine ⟨hf.G hv hq, ((hf.G hv hq).smul q).sub hf, fun z t => ?_⟩
  --> z : E;  t : ℝ
  --> ⊢ HasDerivAt (fun s => Atom.G q v f (z + s • v)) (q * Atom.G q v f (z + t • v) - f (z + t • v)) t
  have := hf.1
  --> this : Continuous[PseudoMetricSpace.toUniformSpace.toTopologicalSpace, _] f
  set F := fun t : ℝ => Real.exp (-q * t) * f (z + t • v) with hF
  have cF : Continuous F := by fun_prop
  have e : ∀ s : ℝ, Atom.G q v f (z + s • v) =
      Real.exp (q * s) * (Atom.G q v f z - ∫ t in (0:ℝ)..s, F t) := by
    intro s
    --> s : ℝ
    have i1 : IntegrableOn F (Ioi s) :=
      ((cF.integrableOn_Icc (a := s) (b := 0)).union (hf.int hv hq z)).mono_set fun x hx => by
        --> x : ℝ;  hx : x ∈ Ioi s  ⊢ x ∈ Icc s 0 ∪ Ioi 0
        rcases le_or_gt x 0 with h | h
        --> h : x ≤ 0
        exacts [Or.inl ⟨le_of_lt hx, h⟩, Or.inr h]
    have e1 := intervalIntegral.integral_interval_add_Ioi (hf.int hv hq z) i1
    --> e1 : (∫ (x : ℝ) in 0..s, Real.exp (-q * x) * f (z + x • v)) + ∫ (x : ℝ) in Ioi s, Real.exp (-q * x) * f (z + x • v) ∂volume = ∫ (x : ℝ) in Ioi 0, Real.exp (-q * x) * f (z + x • v) ∂volume
    have e2 := (measurePreserving_add_left volume s).setIntegral_preimage_emb
      (measurableEmbedding_addLeft s) F (Ioi s)
    --> e2 : ∫ (x : ℝ) in (fun x => s + x) ⁻¹' Ioi s, F (s + x) = ∫ (y : ℝ) in Ioi s, F y
    simp only [preimage_const_add_Ioi, sub_self] at e2
    --> e2 : ∫ (x : ℝ) in Ioi 0, F (s + x) = ∫ (y : ℝ) in Ioi s, F y
    rw [Atom.G, Atom.G, ← e1, add_sub_cancel_left, ← e2, ← integral_const_mul]
    --> ⊢ ∫ (t : ℝ) in Ioi 0, Real.exp (-q * t) * f (z + s • v + t • v) = ∫ (a : ℝ) in Ioi 0, Real.exp (q * s) * F (s + a)
    congr 1; ext t
    --> ⊢ Real.exp (-q * t) * f (z + s • v + t • v) = Real.exp (q * s) * F (s + t)
    simp only [hF, add_smul, add_assoc, ← mul_assoc, ← Real.exp_add]; /-> ⊢ Real.exp (-q * t) * f (z + (s • v + t • v)) = Real.exp (q * s + -q * (s + t)) * f (z + (s • v + t • v)) -/ ring_nf
  simp only [e]
  --> ⊢ HasDerivAt (fun s => Real.exp (q * s) * (Atom.G q v f z - ∫ (t : ℝ) in 0..s, F t)) (q * (Real.exp (q * t) * (Atom.G q v f z - ∫ (t : ℝ) in 0..t, F t)) - f (z + t • v)) t
  refine (((hasDerivAt_id' t).const_mul q).exp.mul
    ((cF.integral_hasStrictDerivAt 0 t).hasDerivAt.const_sub _)).congr_deriv ?_
  --> ⊢ Real.exp (q * t) * (q * 1) * (Atom.G q v f z - ∫ (x : ℝ) in 0..t, F x) + Real.exp (q * t) * -F t = … - f (z + t • v)
  have : Real.exp (q * t) * F t = f (z + t • v) := by
    simp [hF, ← mul_assoc, ← Real.exp_add]
  linarith

lemma Der.ftc (h : Der c v f g) (hv : v ∈ c.dirs) : G 0 v g = fun z => -1 * f z := by
  ext z
  --> z : E  ⊢ G 0 v g z = -1 * f z
  have := integral_Ioi_of_hasDerivAt_of_tendsto' (a := 0) (fun t _ => h.d z t)
    (by simpa using h.r.int hv le_rfl z) (h.l.lim hv z)
  --> this : ∫ (x : ℝ) in Ioi 0, g (z + x • v) = 0 - f (z + 0 • v)
  simpa [G] using this

lemma Der.le (h : Der c v f f') (hv : v ∈ c.dirs) (hg : Dec c g) (e : ∀ z, 0 ≤ f' z + g z) (z) :
    f z ≤ G 0 v g z := by
  have := G_mono (h.r.smul (-1)) hg hv (fun z => by linarith [e z]) z
  --> this : G 0 v (fun z => -1 * f' z) z ≤ G 0 v g z
  rw [G_smul, h.ftc hv] at this; /-> this : (fun z => -1 * (fun z => -1 * f z) z) z ≤ G 0 v g z -/ linarith
lemma Der.eq (h : Der c v f f') (hv : v ∈ c.dirs) {z}
    (e : ∀ t : ℝ, 0 ≤ t → f' (z + t • v) + g (z + t • v) = 0) : f z = G 0 v g z := by
  have := G_congr (q := 0) (f := fun z => -1 * f' z) (g := g) (v := v) (z := z)
    fun t ht => by linarith [e t ht]
  --> this : G 0 v (fun z => -1 * f' z) z = G 0 v g z
  rw [G_smul, h.ftc hv] at this; /-> this : (fun z => -1 * (fun z => -1 * f z) z) z = G 0 v g z -/ linarith
lemma Der.null (h : Der c v f g) {z} (e : ∀ t : ℝ, 0 ≤ t → f (z + t • v) = 0) : g z = 0 := by
  have := (uniqueDiffWithinAt_Ici (0:ℝ)).eq_deriv _ (h.d z 0).hasDerivWithinAt
    ((hasDerivWithinAt_const _ _ (0:ℝ)).congr e (e 0 le_rfl))
  --> this : g (z + 0 • v) = 0
  simpa using this

/-- The operators made of integrals along the directions in `V`. -/
inductive Op (V : Set E) : ((E → ℝ) → E → ℝ) → Prop
  | id : Op V fun f => f
  | G {A q v} : 0 ≤ q → v ∈ V → Op V A → Op V fun f => G q v (A f)
  | add {A B} : Op V A → Op V B → Op V fun f z => A f z + B f z
  | smul {A} (a : ℝ) : Op V A → Op V fun f z => a * A f z

variable {V : Set E} {A B : (E → ℝ) → E → ℝ}
lemma Op.zero : Op V fun _ _ => 0 := by simpa using Op.id.smul (V := V) 0
lemma Op.sub (h : Op V A) (k : Op V B) : Op V fun f z => A f z - B f z := by
  simpa [sub_eq_add_neg] using h.add (k.smul (-1))
lemma Op.sum {ι : Type} {s : Finset ι} {A : ι → (E → ℝ) → E → ℝ} (h : ∀ i ∈ s, Op V (A i)) :
    Op V fun f z => ∑ i ∈ s, A i f z := by
  induction s using Finset.cons_induction with
  --> h : ∀ i ∈ ∅, Op V (A i)  ⊢ Op V fun f z => ∑ i ∈ ∅, A i f z
  | empty => simpa using Op.zero
  | cons a s _ ih =>
    --> a : ι;  h✝ : a ∉ s;  ih : (∀ i ∈ s, Op V (A i)) → Op V fun f z => ∑ i ∈ s, A i f z
    --> h : ∀ i ∈ Finset.cons a s h✝, Op V (A i)  ⊢ Op V fun f z => ∑ i ∈ Finset.cons a s h✝, A i f z
    simp only [Finset.sum_cons]; /-> ⊢ Op V fun f z => A a f z + ∑ i ∈ s, A i f z -/ exact (h a (by simp)).add (ih fun i hi => h i (by simp [hi]))
lemma Op.dec (h : Op c.dirs A) (hf : Dec c f) : Dec c (A f) := by
  induction h with
  --> ⊢ Dec c ((fun f => f) f)
  | id => exact hf
  --> q✝ : ℝ;  v✝ : E;  hq : 0 ≤ q✝;  hv : v✝ ∈ c.dirs;  a✝ : Op c.dirs A✝;  ih : Dec c (A✝ f)
  --> ⊢ Dec c ((fun f => Atom.G q✝ v✝ (A✝ f)) f)
  | G hq hv _ ih => exact ih.G hv hq
  --> a✝¹ : Op c.dirs A✝;  a✝ : Op c.dirs B✝;  a : Dec c (A✝ f);  b : Dec c (B✝ f)
  --> ⊢ Dec c ((fun f z => A✝ f z + B✝ f z) f)
  | add _ _ a b => exact a.add b
  --> a : ℝ;  a✝ : Op c.dirs A✝;  b : Dec c (A✝ f)  ⊢ Dec c ((fun f z => a * A✝ f z) f)
  | smul a _ b => exact b.smul a
lemma Op.map_add (h : Op c.dirs A) (hf : Dec c f) (hg : Dec c g) :
    A (fun z => f z + g z) = fun z => A f z + A g z := by
  induction h with
  --> ⊢ ((fun f => f) fun z => f z + g z) = fun z => (fun f => f) f z + (fun f => f) g z
  | id => rfl
  --> q✝ : ℝ;  v✝ : E;  hq : 0 ≤ q✝;  hv : v✝ ∈ c.dirs;  h : Op c.dirs A✝
  --> ih : (A✝ fun z => f z + g z) = fun z => A✝ f z + A✝ g z
  --> ⊢ ((fun f => Atom.G q✝ v✝ (A✝ f)) fun z => f z + g z) = fun z => (fun f => Atom.G q✝ v✝ (A✝ f)) f z + (fun f => Atom.G q✝ v✝ (A✝ f)) g z
  | G hq hv h ih => simp only [ih]; /-> ⊢ (Atom.G q✝ v✝ fun z => A✝ f z + A✝ g z) = fun z => Atom.G q✝ v✝ (A✝ f) z + Atom.G q✝ v✝ (A✝ g) z -/ exact G_add (h.dec hf) (h.dec hg) hv hq
  | _ => ext; simp only [*]; ring
lemma Op.map_smul (h : Op V A) (a : ℝ) (f : E → ℝ) : A (fun z => a * f z) = fun z => a * A f z := by
  induction h with
  --> ⊢ ((fun f => f) fun z => a * f z) = fun z => a * (fun f => f) f z
  | id => rfl
  --> v✝ : E;  hq : 0 ≤ q✝;  hv : v✝ ∈ V;  h : Op V A✝;  ih : (A✝ fun z => a * f z) = fun z => a * A✝ f z
  --> ⊢ ((fun f => Atom.G q✝ v✝ (A✝ f)) fun z => a * f z) = fun z => a * (fun f => Atom.G q✝ v✝ (A✝ f)) f z
  | G hq hv h ih => simp only [ih]; /-> ⊢ (Atom.G q✝ v✝ fun z => a * A✝ f z) = fun z => a * Atom.G q✝ v✝ (A✝ f) z -/ exact G_smul a
  | _ => ext; simp only [*]; ring
lemma Op.map_zero (h : Op V A) : A (fun _ => 0) = fun _ => 0 := by
  simpa using h.map_smul 0 0
lemma Op.map_sub (h : Op c.dirs A) (hf : Dec c f) (hg : Dec c g) :
    A (fun z => f z - g z) = fun z => A f z - A g z := by
  have := h.map_add hf (hg.smul (-1))
  --> this : (A fun z => f z + -1 * g z) = fun z => A f z + A (fun z => -1 * g z) z
  rw [h.map_smul] at this; /-> this : (A fun z => f z + -1 * g z) = fun z => A f z + (fun z => -1 * A g z) z -/ simpa [sub_eq_add_neg] using this
lemma Op.map_sum (h : Op c.dirs A) {ι : Type} {s : Finset ι} {f : ι → E → ℝ}
    (hf : ∀ i ∈ s, Dec c (f i)) : A (fun z => ∑ i ∈ s, f i z) = fun z => ∑ i ∈ s, A (f i) z := by
  induction s using Finset.cons_induction with
  --> hf : ∀ i ∈ ∅, Dec c (f i)  ⊢ (A fun z => ∑ i ∈ ∅, f i z) = fun z => ∑ i ∈ ∅, A (f i) z
  | empty => simpa using h.map_zero
  | cons a s _ ih =>
    --> a : ι;  h✝ : a ∉ s
    --> ih : (∀ i ∈ s, Dec c (f i)) → (A fun z => ∑ i ∈ s, f i z) = fun z => ∑ i ∈ s, A (f i) z
    --> hf : ∀ i ∈ Finset.cons a s h✝, Dec c (f i)
    --> ⊢ (A fun z => ∑ i ∈ Finset.cons a s h✝, f i z) = fun z => ∑ i ∈ Finset.cons a s h✝, A (f i) z
    have k : ∀ i ∈ s, Dec c (f i) := fun i hi => hf i (by simp [hi])
    simp only [Finset.sum_cons]; /-> ⊢ (A fun z => f a z + ∑ i ∈ s, f i z) = fun z => A (f a) z + ∑ i ∈ s, A (f i) z -/ rw [h.map_add (hf a (by simp)) (.sum k), ih k]
lemma Op.map_G (h : Op c.dirs A) (hf : Dec c f) (hv : v ∈ c.dirs) (hq : 0 ≤ q) :
    A (Atom.G q v f) = Atom.G q v (A f) := by
  induction h with
  --> ⊢ (fun f => f) (Atom.G q v f) = Atom.G q v ((fun f => f) f)
  | id => rfl
  --> hr : 0 ≤ q✝;  hw : v✝ ∈ c.dirs;  h : Op c.dirs A✝;  ih : A✝ (Atom.G q v f) = Atom.G q v (A✝ f)
  --> ⊢ (fun f => Atom.G q✝ v✝ (A✝ f)) (Atom.G q v f) = Atom.G q v ((fun f => Atom.G q✝ v✝ (A✝ f)) f)
  | G hr hw h ih => simp only [ih]; /-> ⊢ Atom.G q✝ v✝ (Atom.G q v (A✝ f)) = Atom.G q v (Atom.G q✝ v✝ (A✝ f)) -/ exact G_comm (h.dec hf) hw hv hr hq
  --> h : Op c.dirs A✝;  k : Op c.dirs B✝;  a : A✝ (Atom.G q v f) = Atom.G q v (A✝ f)
  --> b : B✝ (Atom.G q v f) = Atom.G q v (B✝ f)
  --> ⊢ (fun f z => A✝ f z + B✝ f z) (Atom.G q v f) = Atom.G q v ((fun f z => A✝ f z + B✝ f z) f)
  | add h k a b => simp only [a, b]; /-> ⊢ (fun z => Atom.G q v (A✝ f) z + Atom.G q v (B✝ f) z) = Atom.G q v fun z => A✝ f z + B✝ f z -/ exact (G_add (h.dec hf) (k.dec hf) hv hq).symm
  --> a : ℝ;  a✝ : Op c.dirs A✝;  b : A✝ (Atom.G q v f) = Atom.G q v (A✝ f)
  --> ⊢ (fun f z => a * A✝ f z) (Atom.G q v f) = Atom.G q v ((fun f z => a * A✝ f z) f)
  | smul a _ b => simp only [b]; /-> ⊢ (fun z => a * Atom.G q v (A✝ f) z) = Atom.G q v fun z => a * A✝ f z -/ exact (G_smul a).symm
lemma Op.comm (h : Op c.dirs A) (k : Op c.dirs B) (hf : Dec c f) : A (B f) = B (A f) := by
  induction k with
  --> ⊢ A ((fun f => f) f) = (fun f => f) (A f)
  | id => rfl
  --> q✝ : ℝ;  v✝ : E;  hq : 0 ≤ q✝;  hv : v✝ ∈ c.dirs;  k : Op c.dirs A✝;  ih : A (A✝ f) = A✝ (A f)
  --> ⊢ A ((fun f => Atom.G q✝ v✝ (A✝ f)) f) = (fun f => Atom.G q✝ v✝ (A✝ f)) (A f)
  | G hq hv k ih => simp only [← ih]; /-> ⊢ A (Atom.G q✝ v✝ (A✝ f)) = Atom.G q✝ v✝ (A (A✝ f)) -/ exact h.map_G (k.dec hf) hv hq
  --> k : Op c.dirs A✝;  l : Op c.dirs B✝;  a : A (A✝ f) = A✝ (A f);  b : A (B✝ f) = B✝ (A f)
  --> ⊢ A ((fun f z => A✝ f z + B✝ f z) f) = (fun f z => A✝ f z + B✝ f z) (A f)
  | add k l a b => simp only [← a, ← b]; /-> ⊢ (A fun z => A✝ f z + B✝ f z) = fun z => A (A✝ f) z + A (B✝ f) z -/ exact h.map_add (k.dec hf) (l.dec hf)
  --> a : ℝ;  a✝ : Op c.dirs A✝;  b : A (A✝ f) = A✝ (A f)
  --> ⊢ A ((fun f z => a * A✝ f z) f) = (fun f z => a * A✝ f z) (A f)
  | smul a _ b => simp only [← b]; /-> ⊢ (A fun z => a * A✝ f z) = fun z => a * A (A✝ f) z -/ exact h.map_smul a _
lemma Op.der (h : Op c.dirs A) (hv : v ∈ c.dirs) (d : Der c v f g) : Der c v (A f) (A g) := by
  have := ((h.dec d.r).der hv le_rfl).smul (-1)
  --> this : Der c v (fun z => -1 * Atom.G 0 v (A g) z) fun z => -1 * (0 * Atom.G 0 v (A g) z - A g z)
  rw [← h.map_G d.r hv le_rfl, d.ftc hv, h.map_smul] at this
  --> this : Der c v (fun z => -1 * (fun z => -1 * A f z) z) fun z => -1 * (0 * (fun z => -1 * A f z) z - A g z)
  simpa using this
lemma Op.congr (h : Op V A) {Y : Set E} (hY : ∀ z ∈ Y, ∀ v ∈ V, ∀ t : ℝ, z + t • v ∈ Y)
    (e : ∀ z ∈ Y, f z = g z) : ∀ z ∈ Y, A f z = A g z := by
  induction h with
  --> ⊢ ∀ z ∈ Y, (fun f => f) f z = (fun f => f) g z
  | id => exact e
  --> q✝ : ℝ;  v✝ : E;  a✝¹ : 0 ≤ q✝;  hv : v✝ ∈ V;  a✝ : Op V A✝;  ih : ∀ z ∈ Y, A✝ f z = A✝ g z
  --> ⊢ ∀ z ∈ Y, (fun f => Atom.G q✝ v✝ (A✝ f)) f z = (fun f => Atom.G q✝ v✝ (A✝ f)) g z
  | G _ hv _ ih => exact fun z hz => G_congr fun t _ => ih _ (hY z hz _ hv t)
  | _ => simp_all
lemma Op.comp (h : Op V A) (k : Op V B) : Op V fun f => A (B f) := by
  induction h with
  --> ⊢ Op V fun f => (fun f => f) (B f)
  | id => exact k
  --> q✝ : ℝ;  v✝ : E;  hq : 0 ≤ q✝;  hv : v✝ ∈ V;  a✝ : Op V A✝;  ih : Op V fun f => A✝ (B f)
  --> ⊢ Op V fun f => (fun f => Atom.G q✝ v✝ (A✝ f)) (B f)
  | G hq hv _ ih => exact ih.G hq hv
  --> a✝¹ : Op V A✝;  a✝ : Op V B✝;  a : Op V fun f => A✝ (B f);  b : Op V fun f => B✝ (B f)
  --> ⊢ Op V fun f => (fun f z => A✝ f z + B✝ f z) (B f)
  | add _ _ a b => exact a.add b
  --> a : ℝ;  a✝ : Op V A✝;  b : Op V fun f => A✝ (B f)  ⊢ Op V fun f => (fun f z => a * A✝ f z) (B f)
  | smul a _ b => exact b.smul a
lemma Op.expand (h : Op c.dirs A) (hf : Dec c f) (hg : Dec c g) (a : ℝ) (z) :
    A (fun z => (f z + a * g z) ^ 2) z =
      A (fun z => f z ^ 2) z + a * (2 * A (fun z => g z * f z) z) + a ^ 2 * A (fun z => g z ^ 2) z := by
  have : (fun z => (f z + a * g z) ^ 2) = fun z => f z ^ 2 + (2 * a) * (g z * f z) + a ^ 2 * g z ^ 2 := by
    ext; /-> ⊢ (f x✝ + a * g x✝) ^ 2 = f x✝ ^ 2 + 2 * a * (g x✝ * f x✝) + a ^ 2 * g x✝ ^ 2 -/ ring
  rw [this, h.map_add (hf.sq.add ((hg.mul hf).smul _)) (hg.sq.smul _),
    h.map_add hf.sq ((hg.mul hf).smul _), h.map_smul, h.map_smul]
  --> ⊢ (fun z => (fun z => A (fun z => f z ^ 2) z + (fun z => 2 * a * A (fun z => g z * f z) z) z) z + (fun z => a ^ 2 * A (fun z => g z ^ 2) z) z) z = …
  ring

def pd (v : E) (f : E → ℝ) (z : E) : ℝ := fderiv ℝ f z v

/-- `f` is continuously differentiable, and decays with its derivatives. -/
structure Smooth (S : Set E) (ℓ : E → ℝ) (f : E → ℝ) : Prop where
  diff : ContDiff ℝ 1 f
  dec : Decays S ℓ f
  der : ∀ v, Decays S ℓ (pd v f)

lemma pd_add (hf : ContDiff ℝ 1 f) (hg : ContDiff ℝ 1 g) :
    pd v (fun z => f z + g z) = fun z => pd v f z + pd v g z := by
  ext z; /-> z : E  ⊢ pd v (fun z => f z + g z) z = pd v f z + pd v g z -/ simp [pd, fderiv_fun_add (hf.differentiable one_ne_zero z) (hg.differentiable one_ne_zero z)]
lemma pd_mul (hf : ContDiff ℝ 1 f) (hg : ContDiff ℝ 1 g) :
    pd v (fun z => f z * g z) = fun z => pd v f z * g z + f z * pd v g z := by
  ext z; simp [pd, fderiv_fun_mul (hf.differentiable one_ne_zero z) (hg.differentiable one_ne_zero z)]
  --> z : E
  --> ⊢ f z * (fderiv ℝ g z) v + g z * (fderiv ℝ f z) v = (fderiv ℝ f z) v * g z + f z * (fderiv ℝ g z) v
  ring
lemma pd_const (a : ℝ) : pd v (fun _ => a) = fun _ => 0 := by ext; simp [pd]
lemma pd_sub : pd (v - w) f = fun z => pd v f z - pd w f z := by ext; /-> ⊢ pd (v - w) f x✝ = pd v f x✝ - pd w f x✝ -/ simp [pd]
lemma pd_zero : pd 0 f = fun _ => 0 := by ext; /-> x✝ : E  ⊢ pd 0 f x✝ = 0 -/ simp [pd]

section
variable {S : Set E} {ℓ ℓ' ℓ'' : E → ℝ}
lemma Smooth.zero : Smooth S ℓ fun _ => 0 := ⟨contDiff_const, .zero, fun v => by rw [pd_const]; /-> ⊢ Decays S ℓ fun x => 0 -/ exact .zero⟩
lemma Smooth.const (a : ℝ) : Smooth S (fun _ => 0) fun _ => a :=
  ⟨contDiff_const, .const a, fun v => by rw [pd_const]; /-> ⊢ Decays S (fun x => 0) fun x => 0 -/ exact .zero⟩
lemma Smooth.add (h : Smooth S ℓ f) (k : Smooth S ℓ g) : Smooth S ℓ fun z => f z + g z :=
  ⟨h.1.add k.1, h.2.add k.2, fun v => by rw [pd_add h.1 k.1]; /-> ⊢ Decays S ℓ fun z => pd v f z + pd v g z -/ exact (h.3 v).add (k.3 v)⟩
lemma Smooth.mul (h : Smooth S ℓ f) (k : Smooth S ℓ' g) (e : ∀ y ∈ S, ℓ'' y ≤ ℓ y + ℓ' y) :
    Smooth S ℓ'' fun z => f z * g z :=
  ⟨h.1.mul k.1, h.2.mul k.2 e, fun v => by
    --> ⊢ Decays S ℓ'' (pd v fun z => f z * g z)
    rw [pd_mul h.1 k.1]; /-> ⊢ Decays S ℓ'' fun z => pd v f z * g z + f z * pd v g z -/ exact ((h.3 v).mul k.2 e).add (h.2.mul (k.3 v) e)⟩
lemma Smooth.smul (a : ℝ) (h : Smooth S ℓ f) : Smooth S ℓ fun z => a * f z :=
  (Smooth.const a).mul h (by simp)
lemma Smooth.sum {ι : Type} {s : Finset ι} {f : ι → E → ℝ} (h : ∀ i ∈ s, Smooth S ℓ (f i)) :
    Smooth S ℓ fun z => ∑ i ∈ s, f i z := sum_closed Smooth.zero Smooth.add h
end

lemma Smooth.d (h : Smooth c.S c.ℓ f) (v) : Der c v f (pd v f) :=
  ⟨h.2, h.3 v, fun z t => (h.1.differentiable one_ne_zero _).hasFDerivAt.comp_hasDerivAt t
    (by simpa using ((hasDerivAt_id' t).smul_const v).const_add z)⟩
lemma Smooth.l (h : Smooth c.S c.ℓ f) : Dec c f := h.2
lemma Smooth.p (h : Smooth c.S c.ℓ f) (v) : Dec c (pd v f) := h.3 v

/-! `D j` moves the `j` outermost particles on one side outwards. -/
def Up (V : Set E) (D : ℕ → E) (m : ℕ) : Prop := ∀ j < m, D (j+1) ∈ V
variable {D : ℕ → E} {m : ℕ}
lemma Up.le (h : Up V D m) {k} (hk : k ≤ m) : Up V D k := fun j hj => h j (by omega)
lemma Up.pred (h : Up V D (m+1)) : Up V D m := h.le m.le_succ
lemma Up.top (h : Up V D (m+1)) : D (m+1) ∈ V := h m m.lt_succ_self

/-- The integral over `m` ordered particles. -/
def I (D : ℕ → E) : ℕ → (E → ℝ) → E → ℝ
  | 0, f => f
  | m+1, f => G 0 (D (m+1)) (I D m f)
/-- The same, with the innermost one fixed. -/
def Ib (D : ℕ → E) : ℕ → (E → ℝ) → E → ℝ
  | 0, _ => fun _ => 0
  | m+1, f => I D m f
/-- The integral over the faces where two of them meet. -/
def Fc (D : ℕ → E) : ℕ → (E → ℝ) → E → ℝ
  | 0, _ => fun _ => 0
  | m+1, f => G 0 (D (m+1)) fun z => Fc D m f z + Ib D m f z
/-- Twice their kinetic and contact energy. -/
def T (D : ℕ → E) : ℕ → (E → ℝ) → E → ℝ
  | 0, _ => fun _ => 0
  | m+1, f => G 0 (D (m+1)) fun z =>
    T D m f z + I D m (fun z => pd (D (m+1) - D m) f z ^ 2) z + Ib D m (fun z => f z ^ 2) z

lemma Up.I (h : Up V D m) : Op V (I D m) := by
  induction m with
  --> h : Up V D 0  ⊢ Op V (Atom.I D 0)
  | zero => exact .id
  --> ih : Up V D m → Op V (Atom.I D m);  h : Up V D (m + 1)  ⊢ Op V (Atom.I D (m + 1))
  | succ m ih => exact (ih h.pred).G le_rfl h.top
lemma Up.Ib (h : Up V D m) : Op V (Ib D m) := by
  cases m with
  --> h : Up V D 0  ⊢ Op V (Atom.Ib D 0)
  | zero => exact .zero
  --> h : Up V D (m + 1)  ⊢ Op V (Atom.Ib D (m + 1))
  | succ m => exact h.pred.I
lemma Up.Fc (h : Up V D m) : Op V (Fc D m) := by
  induction m with
  --> h : Up V D 0  ⊢ Op V (Atom.Fc D 0)
  | zero => exact .zero
  --> ih : Up V D m → Op V (Atom.Fc D m);  h : Up V D (m + 1)  ⊢ Op V (Atom.Fc D (m + 1))
  | succ m ih => exact ((ih h.pred).add h.pred.Ib).G le_rfl h.top
lemma Up.T (h : Up c.dirs D m) (hf : Smooth c.S c.ℓ f) : Dec c (T D m f) := by
  induction m with
  --> h : Up c.dirs D 0  ⊢ Dec c (Atom.T D 0 f)
  | zero => exact .zero
  | succ m ih =>
    --> ih : Up c.dirs D m → Dec c (Atom.T D m f);  h : Up c.dirs D (m + 1)  ⊢ Dec c (Atom.T D (m + 1) f)
    exact (((ih h.pred).add (h.pred.I.dec (hf.p _).sq)).add (h.pred.Ib.dec hf.l.sq)).G h.top le_rfl
lemma Up.mono (h : Up c.dirs D m) (hf : Dec c f) (hg : Dec c g) (e : ∀ z, f z ≤ g z) :
    ∀ z, Atom.I D m f z ≤ Atom.I D m g z := by
  induction m with
  --> h : Up c.dirs D 0  ⊢ ∀ (z : E), Atom.I D 0 f z ≤ Atom.I D 0 g z
  | zero => exact e
  --> ih : Up c.dirs D m → ∀ (z : E), Atom.I D m f z ≤ Atom.I D m g z;  h : Up c.dirs D (m + 1)
  --> ⊢ ∀ (z : E), Atom.I D (m + 1) f z ≤ Atom.I D (m + 1) g z
  | succ m ih => exact G_mono (h.pred.I.dec hf) (h.pred.I.dec hg) h.top (ih h.pred)
lemma I_nonneg (e : ∀ z, 0 ≤ f z) : ∀ z, 0 ≤ I D m f z := by
  induction m with
  --> ⊢ ∀ (z : E), 0 ≤ I D 0 f z
  | zero => exact e
  --> ih : ∀ (z : E), 0 ≤ I D m f z  ⊢ ∀ (z : E), 0 ≤ I D (m + 1) f z
  | succ m ih => exact fun z => integral_nonneg fun t => mul_nonneg (Real.exp_pos _).le (ih _)

lemma T_eq (h : Up c.dirs D m) (hf : Smooth c.S c.ℓ f) : T D m f = fun z =>
    ∑ i ∈ Finset.range m, I D m (fun z => pd (D (i+1) - D i) f z ^ 2) z +
      Fc D m (fun z => f z ^ 2) z := by
  induction m with
  --> h : Up c.dirs D 0  ⊢ T D 0 f = fun z => ∑ i ∈ Finset.range 0, I D 0 … z + Fc D 0 (fun z => f z ^ 2) z
  | zero => simp [T, Fc]
  | succ m ih =>
    --> ih : Up c.dirs D m → T D m f = fun z => ∑ i ∈ Finset.range m, I D m (fun z => pd (D (i + 1) - D i) f z ^ 2) z + Fc D m (fun z => f z ^ 2) z
    --> h : Up c.dirs D (m + 1)
    --> ⊢ T D (m + 1) f = fun z => ∑ i ∈ Finset.range (m + 1), I D (m + 1) … z + Fc D (m + 1) (fun z => f z ^ 2) z
    have o : Op c.dirs (G 0 (D (m+1))) := Op.id.G le_rfl h.top
    have d : ∀ i ∈ Finset.range (m+1), Dec c (I D m fun z => pd (D (i+1) - D i) f z ^ 2) :=
      fun i _ => h.pred.I.dec (hf.p _).sq
    have := o.map_add (.sum d) ((h.pred.Fc.dec hf.l.sq).add (h.pred.Ib.dec hf.l.sq))
    --> this : (G 0 (D (m + 1)) fun z => ∑ i ∈ Finset.range (m + 1), I D m (fun z => pd (D (i + 1) - D i) f z ^ 2) z + (Fc D m (fun z => f z ^ 2) z + Ib D m (fun z => f z ^ 2) z)) = fun z => G 0 (D (m + 1)) (fun z => ∑ i ∈ Finset.range (m + 1), I D m (fun z => pd (D (i + 1) - D i) f z ^ 2) z) z + G 0 (D (m + 1)) (fun z => Fc D m (fun z => f z ^ 2) z + Ib D m (fun z => f z ^ 2) z) z
    rw [o.map_sum d] at this
    --> this : … = fun z => (fun z => ∑ i ∈ Finset.range (m + 1), G 0 (D (m + 1)) (I D m fun z => pd (D (i + 1) - D i) f z ^ 2) z) z + …
    refine Eq.trans ?_ this
    --> ⊢ T D (m + 1) f = G 0 (D (m + 1)) fun z => ∑ i ∈ Finset.range (m + 1), I D m … z + (Fc D m (fun z => f z ^ 2) z + Ib D m (fun z => f z ^ 2) z)
    rw [T, ih h.pred]; congr 1; ext; rw [Finset.sum_range_succ]; /-> x✝ : E  ⊢ (fun z => ∑ i ∈ Finset.range m, … + Fc D m (fun z => f z ^ 2) z) x✝ + I D m (fun z => pd (D (m + 1) - D m) f z ^ 2) x✝ + Ib D m (fun z => f z ^ 2) x✝ = ∑ x ∈ Finset.range m, I D m (fun z => pd (D (x + 1) - D x) f z ^ 2) x✝ + I D m (fun z => pd (D (m + 1) - D m) f z ^ 2) x✝ + (Fc D m (fun z => f z ^ 2) x✝ + Ib D m (fun z => f z ^ 2) x✝) -/ ring

end Atom
end

/-! ## Bessel's inequalities for the norm and the energy -/
noncomputable section
namespace Atom
open Finset Modes

variable {E : Type} [NormedAddCommGroup E] [NormedSpace ℝ E] {c : Cone E} {f g : E → ℝ} {v z : E}
  {V : Set E} {D D' : ℕ → E} {k m : ℕ}

lemma triangular {ι X : Type} [Inhabited X] (r : ι → ℕ) (Ψ : (ι → X) → ι → X)
    (h : ∀ x y n, (∀ k, r k < r n → x k = y k) → Ψ x n = Ψ y n) : ∃ x, ∀ n, x n = Ψ x n := by
  have wf : WellFounded fun a b => r a < r b := (measure r).wf
  refine ⟨wf.fix fun n ih => Ψ (fun k => if h : r k < r n then ih k h else default) n, fun n => ?_⟩
  --> n : ι
  --> ⊢ wf.fix (fun n ih => Ψ (fun k => if h : r k < r n then ih k h else default) n) n = Ψ (wf.fix fun n ih => Ψ (fun k => if h : r k < r n then ih k h else default) n) n
  rw [WellFounded.fix_eq]; /-> ⊢ Ψ (fun k => if h : r k < r n then (fun y x => wf.fix … y) k h else default) n = … -/ exact h _ _ _ fun k hk => by simp [hk]

section
variable {α : Type} {X : Set α} {x x' : E → α → ℝ}
lemma Lin.op {L} (h : Lin X L) {A : α → (E → ℝ) → E → ℝ} (k : ∀ n ∈ X, Op V (A n)) :
    Op V fun f z => L fun n => A n f z := by
  induction h with
  --> ⊢ Op V fun f z => (fun x => 0) fun n => A n f z
  | zero => exact .zero
  --> n✝ : α;  h : n✝ ∈ X  ⊢ Op V fun f z => (fun x => x n✝) fun n => A n f z
  | ev h => exact k _ h
  --> a✝¹ : Lin X L✝;  a✝ : Lin X M✝;  a : Op V fun f z => L✝ fun n => A n f z
  --> b : Op V fun f z => M✝ fun n => A n f z  ⊢ Op V fun f z => (fun x => L✝ x + M✝ x) fun n => A n f z
  | add _ _ a b => exact a.add b
  --> a : ℝ;  a✝ : Lin X L✝;  b : Op V fun f z => L✝ fun n => A n f z
  --> ⊢ Op V fun f z => (fun x => a * L✝ x) fun n => A n f z
  | smul a _ b => exact b.smul a
lemma Lin.dec {L} (h : Lin X L) (k : ∀ n ∈ X, Dec c (x · n)) : Dec c fun z => L (x z) := by
  induction h with
  --> ⊢ Dec c fun z => (fun x => 0) (x z)
  | zero => exact .zero
  --> n✝ : α;  h : n✝ ∈ X  ⊢ Dec c fun z => (fun x => x n✝) (x z)
  | ev h => exact k _ h
  --> a✝¹ : Lin X L✝;  a✝ : Lin X M✝;  a : Dec c fun z => L✝ (x z);  b : Dec c fun z => M✝ (x z)
  --> ⊢ Dec c fun z => (fun x => L✝ x + M✝ x) (x z)
  | add _ _ a b => exact a.add b
  --> a : ℝ;  a✝ : Lin X L✝;  b : Dec c fun z => L✝ (x z)  ⊢ Dec c fun z => (fun x => a * L✝ x) (x z)
  | smul a _ b => exact b.smul a
lemma Bil.dec {L} (h : Bil X L) (k : ∀ n ∈ X, Dec c (x · n)) : Dec c fun z => L (x z) (x z) := by
  induction h with
  --> L✝ : (α → ℝ) → ℝ;  h : Lin X L✝  ⊢ Dec c fun z => (fun x y => L✝ x * L✝ y) (x z) (x z)
  | sq h => exact (h.dec k).mul (h.dec k)
  --> a✝¹ : Bil X L✝;  a✝ : Bil X M✝;  a : Dec c fun z => L✝ (x z) (x z);  b : Dec c fun z => M✝ (x z) (x z)
  --> ⊢ Dec c fun z => (fun x y => L✝ x y + M✝ x y) (x z) (x z)
  | add _ _ a b => exact a.add b
  --> a✝² : ℝ;  a✝¹ : 0 ≤ a✝²;  a✝ : Bil X L✝;  b : Dec c fun z => L✝ (x z) (x z)
  --> ⊢ Dec c fun z => (fun x y => a✝² * L✝ x y) (x z) (x z)
  | smul _ _ b => exact b.smul _
lemma Lin.der {L} (h : Lin X L) (k : ∀ n ∈ X, Der c v (x · n) (x' · n)) :
    Der c v (fun z => L (x z)) fun z => L (x' z) := by
  induction h with
  --> ⊢ Der c v (fun z => (fun x => 0) (x z)) fun z => (fun x => 0) (x' z)
  | zero => exact .zero
  --> n✝ : α;  h : n✝ ∈ X  ⊢ Der c v (fun z => (fun x => x n✝) (x z)) fun z => (fun x => x n✝) (x' z)
  | ev h => exact k _ h
  --> a✝¹ : Lin X L✝;  a✝ : Lin X M✝;  a : Der c v (fun z => L✝ (x z)) fun z => L✝ (x' z)
  --> b : Der c v (fun z => M✝ (x z)) fun z => M✝ (x' z)
  --> ⊢ Der c v (fun z => (fun x => L✝ x + M✝ x) (x z)) fun z => (fun x => L✝ x + M✝ x) (x' z)
  | add _ _ a b => exact a.add b
  --> a : ℝ;  a✝ : Lin X L✝;  b : Der c v (fun z => L✝ (x z)) fun z => L✝ (x' z)
  --> ⊢ Der c v (fun z => (fun x => a * L✝ x) (x z)) fun z => (fun x => a * L✝ x) (x' z)
  | smul a _ b => exact b.smul a
lemma Bil.der {L} (h : Bil X L) (k : ∀ n ∈ X, Der c v (x · n) (x' · n)) :
    Der c v (fun z => L (x z) (x z)) fun z => 2 * L (x z) (x' z) := by
  induction h with
  --> L✝ : (α → ℝ) → ℝ;  h : Lin X L✝
  --> ⊢ Der c v (fun z => (fun x y => L✝ x * L✝ y) (x z) (x z)) fun z => 2 * (fun x y => L✝ x * L✝ y) (x z) (x' z)
  | sq h => simpa only [pow_two] using (h.der k).sq
  --> a✝¹ : Bil X L✝;  a✝ : Bil X M✝;  a : Der c v (fun z => L✝ (x z) (x z)) fun z => 2 * L✝ (x z) (x' z)
  --> b : Der c v (fun z => M✝ (x z) (x z)) fun z => 2 * M✝ (x z) (x' z)
  --> ⊢ Der c v (fun z => (fun x y => L✝ x y + M✝ x y) (x z) (x z)) fun z => 2 * (fun x y => L✝ x y + M✝ x y) (x z) (x' z)
  | add _ _ a b => exact (a.add b).to fun z => by ring
  --> a✝² : ℝ;  a✝¹ : 0 ≤ a✝²;  a✝ : Bil X L✝
  --> b : Der c v (fun z => L✝ (x z) (x z)) fun z => 2 * L✝ (x z) (x' z)
  --> ⊢ Der c v (fun z => (fun x y => a✝² * L✝ x y) (x z) (x z)) fun z => 2 * (fun x y => a✝² * L✝ x y) (x z) (x' z)
  | smul _ _ b => exact (b.smul _).to fun z => by ring
lemma Lin.map {L A} (h : Lin X L) (o : Op c.dirs A) (k : ∀ n ∈ X, Dec c (x · n)) :
    A (fun z => L (x z)) = fun z => L fun n => A (x · n) z := by
  induction h with
  --> ⊢ (A fun z => (fun x => 0) (x z)) = fun z => (fun x => 0) fun n => A (fun x_1 => x x_1 n) z
  | zero => exact o.map_zero
  --> n✝ : α;  h : n✝ ∈ X
  --> ⊢ (A fun z => (fun x => x n✝) (x z)) = fun z => (fun x => x n✝) fun n => A (fun x_1 => x x_1 n) z
  | ev h => rfl
  --> h : Lin X L✝;  h' : Lin X M✝
  --> a : (A fun z => L✝ (x z)) = fun z => L✝ fun n => A (fun x_1 => x x_1 n) z
  --> b : (A fun z => M✝ (x z)) = fun z => M✝ fun n => A (fun x_1 => x x_1 n) z
  --> ⊢ (A fun z => (fun x => L✝ x + M✝ x) (x z)) = fun z => (fun x => L✝ x + M✝ x) fun n => A (fun x_1 => x x_1 n) z
  | add h h' a b => rw [o.map_add (h.dec k) (h'.dec k), a, b]
  --> a : ℝ;  a✝ : Lin X L✝;  b : (A fun z => L✝ (x z)) = fun z => L✝ fun n => A (fun x_1 => x x_1 n) z
  --> ⊢ (A fun z => (fun x => a * L✝ x) (x z)) = fun z => (fun x => a * L✝ x) fun n => A (fun x_1 => x x_1 n) z
  | smul a _ b => rw [o.map_smul, b]
end

/-- An inequality, which is an equality if `p` holds. -/
def LeEq (p : Prop) (x y : ℝ) : Prop := x ≤ y ∧ (p → x = y)
lemma LeEq.add {p x y x' y'} (h : LeEq p x y) (k : LeEq p x' y') : LeEq p (x + x') (y + y') :=
  ⟨add_le_add h.1 k.1, fun e => by rw [h.2 e, k.2 e]⟩
lemma LeEq.imp {p q x y} (h : LeEq p x y) (k : q → p) : LeEq q x y := ⟨h.1, h.2 ∘ k⟩
lemma LeEq.sum {p} {s : Finset ℕ} {x y : ℕ → ℝ} (h : ∀ i ∈ s, LeEq p (x i) (y i)) :
    LeEq p (∑ i ∈ s, x i) (∑ i ∈ s, y i) :=
  ⟨sum_le_sum fun i hi => (h i hi).1, fun e => sum_congr rfl fun i hi => (h i hi).2 e⟩

variable (b : Modes)

def rate (n : Cfg) : ℝ := ∑ j ∈ range b.p, b.rho j n / 2
lemma rate_nonneg (n) : 0 ≤ rate b n := sum_nonneg fun j _ => div_nonneg (b.rho_nonneg j n) two_pos.le
def source (n : Cfg) (x : Cfg → ℝ) : ℝ := ∑ j ∈ range b.p, b.rho j n * tl j x (n.erase j)

lemma lin_source (n : Cfg) :
    Lin {k : Cfg | k.sum + k.card < n.sum + n.card ∧ k.card ≤ n.card} (source b n) := by
  refine .sum fun j _ => ?_
  --> j : ℕ;  x✝ : j ∈ range b.p  ⊢ Lin … fun x => b.rho j n * tl j x (Multiset.erase n j)
  by_cases e : j ∈ n
  --> e : j ∈ n
  · have h1 := Multiset.card_erase_add_one e
    --> h1 : (Multiset.erase n j).card + 1 = Multiset.card n
    have h2 := Multiset.sum_erase e
    --> h2 : j + (Multiset.erase n j).sum = Multiset.sum n
    refine .smul _ (.sub (.ev ⟨by omega, by omega⟩) (.sum fun i hi => .ev ?_))
    --> i : ℕ;  hi : i ∈ range j  ⊢ i ::ₘ Multiset.erase n j ∈ …
    simp only [Set.mem_ofPred_eq, Multiset.sum_cons, Multiset.card_cons, mem_range] at *
    --> x✝ : j < b.p;  hi : i < j
    --> ⊢ i + (Multiset.erase n j).sum + ((Multiset.erase n j).card + 1) < Multiset.sum n + Multiset.card n ∧ (Multiset.erase n j).card + 1 ≤ Multiset.card n
    omega
  --> e : j ∉ n
  · simpa [b.rho_zero e] using Lin.zero

lemma exists_P (D : ℕ → E) : ∃ P : Cfg → (E → ℝ) → E → ℝ, ∀ n, P n = fun f =>
    if n = 0 then f else G (rate b n) (D n.card) fun z => source b n fun k => P k f z := by
  refine triangular (fun k : Cfg => k.sum + k.card) _ fun x y n h => ?_
  --> x y : Cfg → (E → ℝ) → E → ℝ;  n : Cfg
  --> h : ∀ (k : Cfg), Multiset.sum k + Multiset.card k < Multiset.sum n + Multiset.card n → x k = y k
  --> ⊢ (fun f => if n = 0 then f else G (rate b n) (D (Multiset.card n)) fun z => source b n fun k => x k f z) = fun f => if n = 0 then f else G (rate b n) (D (Multiset.card n)) fun z => source b n fun k => y k f z
  ext1 f; congr 2; ext z
  --> f : E → ℝ;  z : E  ⊢ (source b n fun k => x k f z) = source b n fun k => y k f z
  exact (lin_source b n).congr fun k hk => by rw [h k hk.1]

/-- The coefficient of the basis function `n`. -/
def P (D : ℕ → E) : Cfg → (E → ℝ) → E → ℝ := (exists_P b D).choose
def co (D : ℕ → E) (f : E → ℝ) (z : E) (n : Cfg) : ℝ := P b D n f z
lemma P_eq (n) : P b D n = fun f =>
    if n = 0 then f else G (rate b n) (D n.card) fun z => source b n (co b D f z) :=
  (exists_P b D).choose_spec n
lemma P_zero : P b D 0 f = f := by rw [P_eq]; /-> ⊢ (fun f => if 0 = 0 then f else G (rate b 0) (D (Multiset.card 0)) fun z => source b 0 (co b D f z)) f = f -/ simp

lemma P_op (h : Up V D m) {n : Cfg} (hn : n.card ≤ m) : Op V (P b D n) := by
  induction hr : n.sum + n.card using Nat.strong_induction_on generalizing n with
  | _ r ih =>
    --> r : ℕ
    --> ih : ∀ m_1 < r, ∀ {n : Cfg}, Multiset.card n ≤ m → Multiset.sum n + Multiset.card n = m_1 → Op V (P b D n)
    --> hr : Multiset.sum n + Multiset.card n = r
    rw [P_eq]
    --> ⊢ Op V fun f => if n = 0 then f else G (rate b n) (D (Multiset.card n)) fun z => source b n (co b D f z)
    by_cases e : n = 0 <;> simp only [e, if_true, if_false]
    --> e : n = 0  ⊢ Op V fun f => f
    · exact .id
    --> e : ¬n = 0  ⊢ Op V fun f => G (rate b n) (D (Multiset.card n)) fun z => source b n (co b D f z)
    obtain ⟨j, hj⟩ := Nat.exists_eq_add_one_of_ne_zero (mt Multiset.card_eq_zero.1 e)
    --> j : ℕ;  hj : Multiset.card n = j + 1
    exact .G (rate_nonneg b n) (hj ▸ h j (by omega))
      ((lin_source b n).op fun k hk => ih _ (hr ▸ hk.1) (hk.2.trans hn) rfl)

lemma P_der (h : Up c.dirs D (m+1)) (hf : Dec c f) {n : Cfg} (hn : n.card = m + 1) :
    Der c (D (m+1)) (P b D n f) fun z => b.Phi (co b D f z) n := by
  have e : P b D n f = G (rate b n) (D (m+1)) fun z => source b n (co b D f z) := by
    rw [P_eq, hn]; /-> ⊢ (fun f => if n = 0 then f else …) f = G (rate b n) (D (m + 1)) fun z => source b n (co b D f z) -/ exact if_neg (by rintro rfl; /-> hn : Multiset.card 0 = m + 1  ⊢ False -/ simp at hn)
  have := ((lin_source b n).dec (x := co b D f)
    fun k hk => (P_op b h (hn ▸ hk.2)).dec hf).der h.top (rate_nonneg b n)
  --> this : Der c (D (m + 1)) (G (rate b n) (D (m + 1)) fun z => source b n (co b D f z)) fun z => rate b n * G (rate b n) (D (m + 1)) (fun z => source b n (co b D f z)) z - source b n (co b D f z)
  rw [← e] at this
  --> this : Der c (D (m + 1)) (P b D n f) fun z => rate b n * P b D n f z - source b n (co b D f z)
  refine this.to fun z => ?_
  --> z : E  ⊢ rate b n * P b D n f z - source b n (co b D f z) = b.Phi (co b D f z) n
  simp only [rate, source, Phi, sum_mul, ← sum_sub_distrib, ← sum_neg_distrib]
  --> ⊢ ∑ x ∈ range b.p, (b.rho x n / 2 * P b D n f z - b.rho x n * tl x (co b D f z) (Multiset.erase n x)) = ∑ x ∈ range b.p, -(b.rho x n * mid x (co b D f z) (Multiset.erase n x))
  refine sum_congr rfl fun j _ => ?_
  --> j : ℕ;  x✝ : j ∈ range b.p
  --> ⊢ b.rho j n / 2 * P b D n f z - b.rho j n * tl j (co b D f z) (Multiset.erase n j) = -(b.rho j n * mid j (co b D f z) (Multiset.erase n j))
  by_cases e : j ∈ n
  --> e : j ∈ n
  · rw [mid, Multiset.cons_erase e, co]; /-> ⊢ … = -(b.rho j n * (tl j (co b D f z) (Multiset.erase n j) - P b D n f z / 2)) -/ ring
  --> e : j ∉ n
  · simp [b.rho_zero e]

lemma P_pd (h : Up c.dirs D m) (h0 : D 0 = 0) (hf : Smooth c.S c.ℓ f) {n : Cfg}
    (hn : n ∈ b.lev (m+1)) (z) : P b D n (pd (D m) f) z = b.Phi (co b D f z) n := by
  have hn : n.card = m := by simpa using card_lev hn
  cases m with
  --> h : Up c.dirs D 0;  hn✝ : n ∈ b.lev (0 + 1);  hn : Multiset.card n = 0
  --> ⊢ P b D n (pd (D 0) f) z = b.Phi (co b D f z) n
  | zero => simp [Multiset.card_eq_zero.1 hn, P_zero, h0, pd_zero, Phi, rho]
  | succ m =>
    --> h : Up c.dirs D (m + 1);  hn✝ : n ∈ b.lev (m + 1 + 1);  hn : Multiset.card n = m + 1
    --> ⊢ P b D n (pd (D (m + 1)) f) z = b.Phi (co b D f z) n
    simpa using (((P_op b h hn.le).der h.top (hf.d _)).d z 0).unique ((P_der b h hf.l hn).d z 0)

inductive Test (D : ℕ → E) : ℕ → Cfg → E → Prop
  | top {m ν} {t : ℝ} : ν ∈ b.lev (m+1) → 0 ≤ t → Test D (m+1) ν (t • D (m+1))
  | step {m ν y} {t : ℝ} : Test D m ν y → 0 ≤ t → Test D (m+1) ν (t • D (m+1) + y)

def tau (D : ℕ → E) (ν : Cfg) (f : E → ℝ) (z : E) : ℝ := tl b.p (co b D f z) ν
/-- On the cone at `z`, `f` is a combination of the basis functions. -/
def Good (D : ℕ → E) (m : ℕ) (f : E → ℝ) (z : E) : Prop :=
  ∀ ν y, Test b D m ν y → tau b D ν f (z + y) = 0

variable {b}
lemma Test.op {ν y} (t : Test b D m ν y) (h : Up V D m) : Op V (tau b D ν) := by
  induction t with
  --> t✝ : ℝ;  hν : ν✝ ∈ b.lev (m✝ + 1);  a✝ : 0 ≤ t✝;  h : Up V D (m✝ + 1)  ⊢ Op V (tau b D ν✝)
  | top hν _ => exact (b.lin_tl hν le_rfl).op fun n hn => P_op b h (card_two hn)
  --> t✝ : ℝ;  a✝¹ : Test b D m✝ ν✝ y✝;  a✝ : 0 ≤ t✝;  ih : Up V D m✝ → Op V (tau b D ν✝)
  --> h : Up V D (m✝ + 1)  ⊢ Op V (tau b D ν✝)
  | step _ _ ih => exact ih h.pred
lemma Good.step (h : Good b D (m+1) f z) {t : ℝ} (ht : 0 ≤ t) : Good b D m f (z + t • D (m+1)) :=
  fun ν y k => by rw [add_assoc]; /-> ⊢ tau b D ν f (z + (t • D (m + 1) + y)) = 0 -/ exact h _ _ (k.step ht)
lemma Good.here (h : Good b D m f z) {ν} (hν : ν ∈ b.lev m) : tl b.p (co b D f z) ν = 0 := by
  cases m with
  --> h : Good b D 0 f z;  hν : ν ∈ b.lev 0
  | zero => simp [lev_zero] at hν
  --> h : Good b D (m + 1) f z;  hν : ν ∈ b.lev (m + 1)
  | succ m => simpa [tau] using h _ _ (.top hν le_rfl)
lemma Good.shift (h : Good b D m f z) {t : ℝ} (ht : 0 ≤ t) : Good b D m f (z + t • D m) := by
  intro ν y k
  --> ν : Cfg;  y : E;  k : Test b D m ν y  ⊢ tau b D ν f (z + t • D m + y) = 0
  cases k with
  --> hs : 0 ≤ t✝;  h : Good b D (m✝ + 1) f z;  hν : ν ∈ b.lev (m✝ + 1)
  --> ⊢ tau b D ν f (z + t • D (m✝ + 1) + t✝ • D (m✝ + 1)) = 0
  | top hν hs => simpa only [add_smul, add_assoc] using h _ _ (.top hν (add_nonneg ht hs))
  --> hs : 0 ≤ t✝;  h : Good b D (m✝ + 1) f z;  k : Test b D m✝ ν y✝
  --> ⊢ tau b D ν f (z + t • D (m✝ + 1) + (t✝ • D (m✝ + 1) + y✝)) = 0
  | step k hs => simpa only [add_smul, add_assoc] using h _ _ (.step k (add_nonneg ht hs))
lemma Good.der (h : Up c.dirs D m) (hv : v ∈ c.dirs) (d : Der c v f g)
    (e : ∀ t : ℝ, 0 ≤ t → Good b D m f (z + t • v)) : Good b D m g z :=
  fun ν y k => ((k.op h).der hv d).null fun t ht => by rw [add_right_comm]; /-> ⊢ tau b D ν f (z + t • v + y) = 0 -/ exact e t ht ν y k

variable (b)
lemma mass (h : Up c.dirs D m) (hf : Dec c f) (z) :
    LeEq (Good b D m f z) (b.ip (m+1) (co b D f z) (co b D f z)) (I D m (fun z => f z ^ 2) z) := by
  induction m generalizing z with
  --> h : Up c.dirs D 0
  --> ⊢ LeEq (Good b D 0 f z) (b.ip (0 + 1) (co b D f z) (co b D f z)) (I D 0 (fun z => f z ^ 2) z)
  | zero => simp [LeEq, ip, av_one, co, P_zero, I, pow_two]
  | succ m ih =>
    --> ih : Up c.dirs D m → ∀ (z : E), LeEq (Good b D m f z) (b.ip (m + 1) (co b D f z) (co b D f z)) (I D m (fun z => f z ^ 2) z)
    --> h : Up c.dirs D (m + 1)
    --> ⊢ LeEq (Good b D (m + 1) f z) (b.ip (m + 1 + 1) (co b D f z) (co b D f z)) (I D (m + 1) (fun z => f z ^ 2) z)
    have d := (b.bil_ip (m+2)).der (x := co b D f) (x' := fun z => b.Phi (co b D f z))
      fun n hn => P_der b h hf (by simpa using card_lev hn)
    --> d : Der c (D (m + 1)) (fun z => b.ip (m + 2) (co b D f z) (co b D f z)) fun z => 2 * b.ip (m + 2) (co b D f z) (b.Phi (co b D f z))
    have e z := b.mass_id (m+1) (co b D f z) _ fun _ _ => rfl
    --> e : ∀ (z : E), 2 * b.ip (m + 1 + 1) (co b D f z) (b.Phi (co b D f z)) + b.ip (m + 1) (co b D f z) (co b D f z) = b.ip (m + 1) (tl b.p (co b D f z)) (tl b.p (co b D f z))
    refine ⟨d.le h.top (h.pred.I.dec hf.sq) (fun z => ?_) z, fun k => d.eq h.top fun t ht => ?_⟩
    --> ⊢ 0 ≤ 2 * b.ip (m + 2) (co b D f z) (b.Phi (co b D f z)) + I D m (fun z => f z ^ 2) z
    · linarith [e z, (ih h.pred z).1, (b.bil_ip (m+1)).nonneg (tl b.p (co b D f z))]
    --> k : Good b D (m + 1) f z;  t : ℝ;  ht : 0 ≤ t
    --> ⊢ 2 * b.ip (m + 2) (co b D f (z + t • D (m + 1))) (b.Phi (co b D f (z + t • D (m + 1)))) + I D m (fun z => f z ^ 2) (z + t • D (m + 1)) = 0
    · rw [← (ih h.pred _).2 (k.step ht), e]
      --> ⊢ b.ip (m + 1) (tl b.p (co b D f (z + t • D (m + 1)))) (tl b.p (co b D f (z + t • D (m + 1)))) = 0
      exact (b.bil_ip _).null fun n hn => (k.shift ht).here hn

lemma trace (h : Up c.dirs D m) (hf : Dec c f) (z) :
    LeEq (Good b D m f z) (b.ip m (co b D f z) (co b D f z)) (Ib D m (fun z => f z ^ 2) z) := by
  cases m with
  --> h : Up c.dirs D 0
  --> ⊢ LeEq (Good b D 0 f z) (b.ip 0 (co b D f z) (co b D f z)) (Ib D 0 (fun z => f z ^ 2) z)
  | zero => simp [LeEq, ip, av_zero, Ib]
  --> h : Up c.dirs D (m + 1)
  --> ⊢ LeEq (Good b D (m + 1) f z) (b.ip (m + 1) (co b D f z) (co b D f z)) (Ib D (m + 1) (fun z => f z ^ 2) z)
  | succ m => exact (mass b h.pred hf z).imp fun k => by simpa using k.step le_rfl

lemma energy (h : Up c.dirs D m) (h0 : D 0 = 0) (hf : Smooth c.S c.ℓ f) (z) :
    LeEq (Good b D m f z) (b.Fb m (co b D f z) (co b D f z)) (T D m f z) := by
  induction m generalizing z with
  --> h : Up c.dirs D 0  ⊢ LeEq (Good b D 0 f z) (b.Fb 0 (co b D f z) (co b D f z)) (T D 0 f z)
  | zero => simp [LeEq, Fb, av_one, av_zero, T, gam]
  | succ m ih =>
    --> ih : Up c.dirs D m → ∀ (z : E), LeEq (Good b D m f z) (b.Fb m (co b D f z) (co b D f z)) (T D m f z)
    --> h : Up c.dirs D (m + 1)
    --> ⊢ LeEq (Good b D (m + 1) f z) (b.Fb (m + 1) (co b D f z) (co b D f z)) (T D (m + 1) f z)
    have d := (b.bil_Fb (m+1)).der (x := co b D f) (x' := co b D (pd (D (m+1)) f))
      fun n hn => (P_op b h (card_two hn)).der h.top (hf.d _)
    --> d : Der c (D (m + 1)) (fun z => b.Fb (m + 1) (co b D f z) (co b D f z)) fun z => 2 * b.Fb (m + 1) (co b D f z) (co b D (pd (D (m + 1)) f) z)
    have e z := b.energy_id m (co b D f z) (co b D (pd (D (m+1)) f) z) fun _ hn => P_pd b h h0 hf hn z
    have e1 z : b.av (m+1) (fun n => (co b D (pd (D (m+1)) f) z n - b.Phi (co b D f z) n) ^ 2) =
        b.ip (m+1) (co b D (pd (D (m+1) - D m) f) z) (co b D (pd (D (m+1) - D m) f) z) := by
      refine b.av_congr fun n hn => ?_
      --> n : Cfg;  hn : n ∈ b.lev (m + 1)
      --> ⊢ … = co b D (pd (D (m + 1) - D m) f) z n * co b D (pd (D (m + 1) - D m) f) z n
      rw [← P_pd b h.pred h0 hf hn, pd_sub, pow_two]
      --> ⊢ (co b D (pd (D (m + 1)) f) z n - P b D n (pd (D m) f) z) * (co b D (pd (D (m + 1)) f) z n - P b D n (pd (D m) f) z) = co b D (fun z => pd (D (m + 1)) f z - pd (D m) f z) z n * co b D (fun z => pd (D (m + 1)) f z - pd (D m) f z) z n
      simp only [co, (P_op b h (card_two (two_l hn))).map_sub (hf.p _) (hf.p _)]
    simp only [e1] at e
    have i1 := mass b h.pred (hf.p (D (m+1) - D m))
    --> i1 : ∀ (z : E), LeEq (Good b D m (pd (D (m + 1) - D m) f) z) (b.ip (m + 1) (co b D (pd (D (m + 1) - D m) f) z) (co b D (pd (D (m + 1) - D m) f) z)) (I D m (fun z => pd (D (m + 1) - D m) f z ^ 2) z)
    have i2 := trace b h.pred hf.l
    --> i2 : ∀ (z : E), LeEq (Good b D m f z) (b.ip m (co b D f z) (co b D f z)) (Ib D m (fun z => f z ^ 2) z)
    refine ⟨d.le h.top (((h.pred.T hf).add (h.pred.I.dec (hf.p _).sq)).add (h.pred.Ib.dec hf.l.sq))
      (fun z => ?_) z, fun k => d.eq h.top fun t ht => ?_⟩
    --> ⊢ 0 ≤ 2 * b.Fb (m + 1) (co b D f z) (co b D (pd (D (m + 1)) f) z) + (T D m f z + I D m (fun z => pd (D (m + 1) - D m) f z ^ 2) z + Ib D m (fun z => f z ^ 2) z)
    · have := (add_nonneg (add_nonneg ((b.bil_Fb m).nonneg _) (b.av_nonneg fun _ => sq_nonneg _))
        (b.av_nonneg fun _ => sq_nonneg _)).trans_eq (e z).symm
      --> this : 0 ≤ 2 * b.Fb (m + 1) (co b D f z) (co b D (pd (D (m + 1)) f) z) + b.Fb m (co b D f z) (co b D f z) + b.ip (m + 1) (co b D (pd (D (m + 1) - D m) f) z) (co b D (pd (D (m + 1) - D m) f) z) + b.ip m (co b D f z) (co b D f z)
      linarith [(ih h.pred z).1, (i1 z).1, (i2 z).1]
    --> k : Good b D (m + 1) f z;  t : ℝ;  ht : 0 ≤ t
    --> ⊢ 2 * b.Fb (m + 1) (co b D f (z + t • D (m + 1))) (co b D (pd (D (m + 1)) f) (z + t • D (m + 1))) + (T D m f (z + t • D (m + 1)) + I D m (fun z => pd (D (m + 1) - D m) f z ^ 2) (z + t • D (m + 1)) + Ib D m (fun z => f z ^ 2) (z + t • D (m + 1))) = 0
    · have k0 := k.step ht
      --> k0 : Good b D m f (z + t • D (m + 1))
      have k1 := k.shift ht
      --> k1 : Good b D (m + 1) f (z + t • D (m + 1))
      generalize z + t • D (m+1) = y at *
      --> y : E;  k0 : Good b D m f y;  k1 : Good b D (m + 1) f y
      --> ⊢ 2 * b.Fb (m + 1) (co b D f y) (co b D (pd (D (m + 1)) f) y) + (T D m f y + I D m … y + Ib D m (fun z => f z ^ 2) y) = 0
      have k2 := Good.der h h.top (hf.d _) fun _ => k1.shift
      --> k2 : Good b D (m + 1) (pd (D (m + 1)) f) y
      have k3 : Good b D m (pd (D m) f) y := by
        cases m with
        --> ih : Up c.dirs D 0 → ∀ (z : E), LeEq (Good b D 0 f z) (b.Fb 0 (co b D f z) (co b D f z)) (T D 0 f z)
        --> h : Up c.dirs D (0 + 1)
        --> d : Der c (D (0 + 1)) (fun z => b.Fb (0 + 1) (co b D f z) (co b D f z)) fun z => 2 * b.Fb (0 + 1) (co b D f z) (co b D (pd (D (0 + 1)) f) z)
        --> e1 : ∀ (z : E), (b.av (0 + 1) fun n => (co b D (pd (D (0 + 1)) f) z n - b.Phi (co b D f z) n) ^ 2) = b.ip (0 + 1) (co b D (pd (D (0 + 1) - D 0) f) z) (co b D (pd (D (0 + 1) - D 0) f) z)
        --> i1 : ∀ (z : E), LeEq (Good b D 0 (pd (D (0 + 1) - D 0) f) z) (b.ip (0 + 1) (co b D (pd (D (0 + 1) - D 0) f) z) (co b D (pd (D (0 + 1) - D 0) f) z)) (I D 0 (fun z => pd (D (0 + 1) - D 0) f z ^ 2) z)
        --> i2 : ∀ (z : E), LeEq (Good b D 0 f z) (b.ip 0 (co b D f z) (co b D f z)) (Ib D 0 (fun z => f z ^ 2) z)
        --> k : Good b D (0 + 1) f z;  k0 : Good b D 0 f y;  k1 : Good b D (0 + 1) f y
        --> k2 : Good b D (0 + 1) (pd (D (0 + 1)) f) y  ⊢ Good b D 0 (pd (D 0) f) y
        | zero => intro _ _ k; /-> ν✝ : Cfg;  k : Test b D 0 ν✝ y✝  ⊢ tau b D ν✝ (pd (D 0) f) (y + y✝) = 0 -/ cases k
        --> ih : Up c.dirs D (m + 1) → ∀ (z : E), LeEq (Good b D (m + 1) f z) (b.Fb (m + 1) (co b D f z) (co b D f z)) (T D (m + 1) f z)
        --> h : Up c.dirs D (m + 1 + 1)
        --> d : Der c (D (m + 1 + 1)) (fun z => b.Fb (m + 1 + 1) (co b D f z) (co b D f z)) fun z => 2 * b.Fb (m + 1 + 1) (co b D f z) (co b D (pd (D (m + 1 + 1)) f) z)
        --> e1 : ∀ (z : E), (b.av (m + 1 + 1) fun n => (co b D (pd (D (m + 1 + 1)) f) z n - b.Phi (co b D f z) n) ^ 2) = b.ip (m + 1 + 1) (co b D (pd (D (m + 1 + 1) - D (m + 1)) f) z) (co b D (pd (D (m + 1 + 1) - D (m + 1)) f) z)
        --> i1 : ∀ (z : E), LeEq (Good b D (m + 1) (pd (D (m + 1 + 1) - D (m + 1)) f) z) (b.ip (m + 1 + 1) (co b D (pd (D (m + 1 + 1) - D (m + 1)) f) z) (co b D (pd (D (m + 1 + 1) - D (m + 1)) f) z)) (I D (m + 1) (fun z => pd (D (m + 1 + 1) - D (m + 1)) f z ^ 2) z)
        --> i2 : ∀ (z : E), LeEq (Good b D (m + 1) f z) (b.ip (m + 1) (co b D f z) (co b D f z)) (Ib D (m + 1) (fun z => f z ^ 2) z)
        --> k : Good b D (m + 1 + 1) f z;  k0 : Good b D (m + 1) f y;  k1 : Good b D (m + 1 + 1) f y
        --> k2 : Good b D (m + 1 + 1) (pd (D (m + 1 + 1)) f) y  ⊢ Good b D (m + 1) (pd (D (m + 1)) f) y
        | succ m => exact Good.der h.pred h.pred.top (hf.d _) fun _ => k0.shift
      have k4 : Good b D m (pd (D (m+1) - D m) f) y := fun ν w k => by
        --> ν : Cfg;  w : E;  k : Test b D m ν w  ⊢ tau b D ν (pd (D (m + 1) - D m) f) (y + w) = 0
        rw [pd_sub, (k.op h.pred).map_sub (hf.p _) (hf.p _)]
        --> ⊢ (fun z => tau b D ν (pd (D (m + 1)) f) z - tau b D ν (pd (D m) f) z) (y + w) = 0
        simpa [k3 ν w k] using k2.step le_rfl ν w k
      have n0 : ∀ n ∈ b.two m, tl b.p (co b D f y) n = 0 := fun n hn => Or.elim hn k0.here k1.here
      rw [← (ih h.pred _).2 k0, ← (i1 _).2 k4, ← (i2 _).2 k0, ← add_assoc, ← add_assoc, e,
        (b.bil_Fb m).null n0, b.av_null, b.av_null]
      --> ⊢ 0 + 0 + 0 = 0
      · simp
      --> ⊢ ∀ n ∈ b.lev m, tl b.p (tl b.p (co b D f y)) n ^ 2 = 0
      · intro n hn; /-> n : Cfg;  hn : n ∈ b.lev m -/ simp [(b.lin_tl hn le_rfl).null n0]
      --> ⊢ ∀ n ∈ b.lev (m + 1), (tl b.p (co b D (pd (D (m + 1)) f) y) n - b.Phi (tl b.p (co b D f y)) n) ^ 2 = 0
      · intro n hn; /-> n : Cfg;  hn : n ∈ b.lev (m + 1) -/ simp [(b.lin_Phi hn).null n0, k2.here hn]

lemma across {X : Set Cfg} {F} (hF : Bil X F) {x : E → Cfg → ℝ} (hx : ∀ n ∈ X, Dec c (x · n))
    (h : Up c.dirs D k) (z) : LeEq (∀ n ∈ X, Good b D k (x · n) z)
      (b.av (k+1) fun a => F (fun n => P b D a (x · n) z) fun n => P b D a (x · n) z)
      (I D k (fun z => F (x z) (x z)) z) := by
  induction hF with
  | @sq L l =>
    --> L : (Cfg → ℝ) → ℝ;  l : Lin X L
    --> ⊢ LeEq … (b.av (k + 1) fun a => (fun x y => L x * L y) … …) (I D k (fun z => (fun x y => L x * L y) (x z) (x z)) z)
    have := mass b h (l.dec hx) z
    --> this : LeEq (Good b D k (fun z => L (x z)) z) (b.ip (k + 1) (co b D (fun z => L (x z)) z) (co b D (fun z => L (x z)) z)) (I D k (fun z => L (x z) ^ 2) z)
    rw [ip, b.av_congr (g := fun a => L (fun n => P b D a (x · n) z) * L fun n => P b D a (x · n) z)
      fun a ha => by rw [co, l.map (P_op b h (card_two (two_r ha))) hx]] at this
    --> this : LeEq (Good b D k (fun z => L (x z)) z) (b.av (k + 1) fun a => (L fun n => P b D a (fun x_1 => x x_1 n) z) * L fun n => P b D a (fun x_1 => x x_1 n) z) (I D k (fun z => L (x z) ^ 2) z)
    simp only [pow_two] at this
    --> this : LeEq (Good b D k (fun z => L (x z)) z) … (I D k (fun z => L (x z) * L (x z)) z)
    refine this.imp fun e ν y t => ?_
    --> e : ∀ n ∈ X, Good b D k (fun x_1 => x x_1 n) z;  ν : Cfg;  y : E;  t : Test b D k ν y
    --> ⊢ tau b D ν (fun z => L (x z)) (z + y) = 0
    rw [l.map (t.op h) hx]; /-> ⊢ (fun z => L fun n => tau b D ν (fun x_1 => x x_1 n) z) (z + y) = 0 -/ exact l.null fun n hn => e n hn ν y t
  --> l : Bil X L✝;  l' : Bil X M✝
  --> i : LeEq (∀ n ∈ X, Good b D k (fun x_1 => x x_1 n) z) (b.av (k + 1) fun a => L✝ (fun n => P b D a (fun x_1 => x x_1 n) z) fun n => P b D a (fun x_1 => x x_1 n) z) (I D k (fun z => L✝ (x z) (x z)) z)
  --> j : LeEq (∀ n ∈ X, Good b D k (fun x_1 => x x_1 n) z) (b.av (k + 1) fun a => M✝ (fun n => P b D a (fun x_1 => x x_1 n) z) fun n => P b D a (fun x_1 => x x_1 n) z) (I D k (fun z => M✝ (x z) (x z)) z)
  --> ⊢ LeEq … (b.av (k + 1) fun a => (fun x y => L✝ x y + M✝ x y) … …) (I D k (fun z => (fun x y => L✝ x y + M✝ x y) (x z) (x z)) z)
  | add l l' i j => rw [av_add, h.I.map_add (l.dec hx) (l'.dec hx)]; /-> ⊢ LeEq … ((b.av (k + 1) fun a => L✝ … …) + b.av (k + 1) fun a => M✝ (fun n => P b D a (fun x_1 => x x_1 n) z) fun n => P b D a (fun x_1 => x x_1 n) z) ((fun z => I D k (fun z => L✝ (x z) (x z)) z + I D k (fun z => M✝ (x z) (x z)) z) z) -/ exact i.add j
  | smul a _ i =>
    --> a✝¹ : ℝ;  a : 0 ≤ a✝¹;  a✝ : Bil X L✝
    --> i : LeEq (∀ n ∈ X, Good b D k (fun x_1 => x x_1 n) z) (b.av (k + 1) fun a => L✝ (fun n => P b D a (fun x_1 => x x_1 n) z) fun n => P b D a (fun x_1 => x x_1 n) z) (I D k (fun z => L✝ (x z) (x z)) z)
    --> ⊢ LeEq … (b.av (k + 1) fun a => (fun x y => a✝¹ * L✝ x y) … …) (I D k (fun z => (fun x y => a✝¹ * L✝ x y) (x z) (x z)) z)
    rw [av_smul, h.I.map_smul]
    --> ⊢ LeEq … (a✝¹ * b.av (k + 1) fun a => L✝ … …) ((fun z => a✝¹ * I D k (fun z => L✝ (x z) (x z)) z) z)
    exact ⟨mul_le_mul_of_nonneg_left i.1 a, fun e => by rw [i.2 e]⟩

lemma Op.congr' {W : Submodule ℝ E} {A} (h : Op (W : Set E) A) (e : ∀ z ∈ W, f z = g z) :
    A f 0 = A g 0 :=
  h.congr (Y := W) (fun _ hz _ hv t => W.add_mem hz (W.smul_mem t hv)) e 0 W.zero_mem

/-- `f` is a combination of products of basis functions on the two sides. -/
def Fine (D : ℕ → E) (k : ℕ) (D' : ℕ → E) (m : ℕ) (f : E → ℝ) : Prop :=
  (∃ W : Submodule ℝ E, Up W D k ∧ ∀ z ∈ W, Good b D' m f z) ∧
    ∀ n ∈ b.two m, Good b D k (P b D' n f) 0

lemma both {X : Set Cfg} {F} (hF : Bil X F) (hX : ∀ n ∈ X, n ∈ b.two m) (h : Up c.dirs D k)
    (h' : Up c.dirs D' m) (hf : Dec c f) (hg : Dec c g)
    (e : ∀ z, LeEq (Good b D' m f z) (F (co b D' f z) (co b D' f z)) (g z)) :
    LeEq (Fine b D k D' m f)
      (b.av (k+1) fun a => F (fun n => P b D a (P b D' n f) 0) fun n => P b D a (P b D' n f) 0)
      (I D k g 0) := by
  have hx : ∀ n ∈ X, Dec c (co b D' f · n) := fun n hn => (P_op b h' (card_two (hX n hn))).dec hf
  have i := across b hF hx h 0
  --> i : LeEq (∀ n ∈ X, Good b D k (fun x => co b D' f x n) 0) (b.av (k + 1) fun a => F (fun n => P b D a (fun x => co b D' f x n) 0) fun n => P b D a (fun x => co b D' f x n) 0) (I D k (fun z => F (co b D' f z) (co b D' f z)) 0)
  refine ⟨i.1.trans (h.mono (hF.dec hx) hg (fun z => (e z).1) 0), ?_⟩
  --> ⊢ Fine b D k D' m f → … = I D k g 0
  rintro ⟨⟨W, u, w⟩, k⟩
  --> h : Up c.dirs D k✝
  --> i : LeEq (∀ n ∈ X, Good b D k✝ (fun x => co b D' f x n) 0) (b.av (k✝ + 1) …) (I D k✝ … 0)
  --> k : ∀ n ∈ b.two m, Good b D k✝ (P b D' n f) 0;  W : Submodule ℝ E;  u : Up (↑W) D k✝
  --> w : ∀ z ∈ W, Good b D' m f z
  --> ⊢ (b.av (k✝ + 1) fun a => F (fun n => P b D a (P b D' n f) 0) fun n => P b D a (P b D' n f) 0) = I D k✝ g 0
  exact (i.2 fun n hn => k n (hX n hn)).trans (u.I.congr' fun z hz => (e z).2 (w z hz))

/-! ## The basis functions -/
open Filter Topology

def Small (g : ℝ → ℝ) : Prop := Continuous g ∧ ∃ C, ∀ t, 0 ≤ t → |g t| ≤ C * Real.exp (-b.ε * t)

variable {b}
lemma Lin.small {X : Set Cfg} {L} (h : Lin X L) {x : ℝ → Cfg → ℝ} (k : ∀ n ∈ X, Small b (x · n)) :
    Small b fun t => L (x t) := by
  induction h with
  --> ⊢ Small b fun t => (fun x => 0) (x t)
  | zero => exact ⟨continuous_const, 0, by simp⟩
  --> n✝ : Cfg;  h : n✝ ∈ X  ⊢ Small b fun t => (fun x => x n✝) (x t)
  | ev h => exact k _ h
  | add _ _ i j =>
    --> a✝¹ : Lin X L✝;  a✝ : Lin X M✝;  i : Small b fun t => L✝ (x t);  j : Small b fun t => M✝ (x t)
    --> ⊢ Small b fun t => (fun x => L✝ x + M✝ x) (x t)
    obtain ⟨i, C, hC⟩ := i; obtain ⟨j, D, hD⟩ := j
    --> i : Continuous fun t => L✝ (x t);  C : ℝ
    --> hC : ∀ (t : ℝ), 0 ≤ t → |(fun t => L✝ (x t)) t| ≤ C * Real.exp (-b.ε * t)
    --> j : Continuous fun t => M✝ (x t);  D : ℝ
    --> hD : ∀ (t : ℝ), 0 ≤ t → |(fun t => M✝ (x t)) t| ≤ D * Real.exp (-b.ε * t)
    exact ⟨i.add j, C + D, fun t ht => (abs_add_le _ _).trans (by linarith [hC t ht, hD t ht])⟩
  | smul a _ i =>
    --> a : ℝ;  a✝ : Lin X L✝;  i : Small b fun t => L✝ (x t)  ⊢ Small b fun t => (fun x => a * L✝ x) (x t)
    obtain ⟨i, C, hC⟩ := i
    --> i : Continuous fun t => L✝ (x t);  C : ℝ
    --> hC : ∀ (t : ℝ), 0 ≤ t → |(fun t => L✝ (x t)) t| ≤ C * Real.exp (-b.ε * t)
    exact ⟨continuous_const.mul i, |a| * C, fun t ht => by
      --> t : ℝ;  ht : 0 ≤ t  ⊢ |(fun t => (fun x => a * L✝ x) (x t)) t| ≤ |a| * C * Real.exp (-b.ε * t)
      rw [abs_mul, mul_assoc]; gcongr; /-> ⊢ |L✝ (x t)| ≤ C * Real.exp (-b.ε * t) -/ exact hC t ht⟩

lemma Small.lim {g} (h : Small b g) : Tendsto g atTop (𝓝 0) := by
  obtain ⟨_, C, h⟩ := h
  --> left✝ : Continuous g;  C : ℝ;  h : ∀ (t : ℝ), 0 ≤ t → |g t| ≤ C * Real.exp (-b.ε * t)
  exact squeeze_zero_norm' ((eventually_ge_atTop 0).mono h)
    (by simpa only [mul_zero] using (exp_lim b.pos).const_mul C)

lemma Small.solve {g x : ℝ → ℝ} (h : Small b g) {q a : ℝ} (hq : b.ε < q)
    (e : x = fun t => Real.exp (-q * t) * (a - ∫ s in (0:ℝ)..t, Real.exp (q * s) * g s)) :
    Small b x ∧ ∀ t, HasDerivAt x (-q * x t - g t) t := by
  obtain ⟨cg, C, hC⟩ := h
  --> cg : Continuous g;  C : ℝ;  hC : ∀ (t : ℝ), 0 ≤ t → |g t| ≤ C * Real.exp (-b.ε * t)
  have cF : Continuous fun s => Real.exp (q * s) * g s := by fun_prop
  have d t : HasDerivAt x (-q * x t - g t) t := by
    subst e
    --> ⊢ HasDerivAt (fun t => Real.exp (-q * t) * (a - ∫ (s : ℝ) in 0..t, Real.exp (q * s) * g s)) (-q * (fun t => Real.exp (-q * t) * (a - ∫ (s : ℝ) in 0..t, Real.exp (q * s) * g s)) t - g t) t
    refine (((hasDerivAt_id' t).const_mul (-q)).exp.mul
      ((cF.integral_hasStrictDerivAt 0 t).hasDerivAt.const_sub _)).congr_deriv ?_
    --> ⊢ Real.exp (-q * t) * (-q * 1) * (a - ∫ (x : ℝ) in 0..t, Real.exp (q * x) * g x) + Real.exp (-q * t) * -(Real.exp (q * t) * g t) = … - g t
    have : Real.exp (-q * t) * (Real.exp (q * t) * g t) = g t := by
      simp [← mul_assoc, ← Real.exp_add]
    linarith
  refine ⟨⟨continuous_iff_continuousAt.2 fun t => (d t).continuousAt, max |a| (C / (q - b.ε)),
    fun t ht => ?_⟩, d⟩
  --> t : ℝ;  ht : 0 ≤ t  ⊢ |x t| ≤ max |a| (C / (q - b.ε)) * Real.exp (-b.ε * t)
  set K := max |a| (C / (q - b.ε))
  --> ⊢ |x t| ≤ K * Real.exp (-b.ε * t)
  have hK : C ≤ K * (q - b.ε) := (div_le_iff₀ (by linarith)).1 (le_max_right _ _)
  have dF s := (cF.integral_hasStrictDerivAt 0 s).hasDerivAt.const_sub a
  --> dF : ∀ (s : ℝ), HasDerivAt (fun x => a - ∫ (x : ℝ) in 0..x, Real.exp (q * x) * g x) (-(Real.exp (q * s) * g s)) s
  have := image_norm_le_of_norm_deriv_right_le_deriv_boundary (a := 0) (b := t)
    (fun s _ => (dF s).continuousAt.continuousWithinAt) (fun s _ => (dF s).hasDerivWithinAt)
    (B := fun s => K * Real.exp ((q - b.ε) * s)) (by simp [K])
    (fun s => (((hasDerivAt_id' s).const_mul (q - b.ε)).exp.const_mul K)) (fun s hs => by
      --> s : ℝ;  hs : s ∈ Set.Ico 0 t
      --> ⊢ ‖-(Real.exp (q * s) * g s)‖ ≤ K * (Real.exp ((q - b.ε) * s) * ((q - b.ε) * 1))
      rw [norm_neg, Real.norm_eq_abs, abs_mul, Real.abs_exp]
      --> ⊢ Real.exp (q * s) * |g s| ≤ K * (Real.exp ((q - b.ε) * s) * ((q - b.ε) * 1))
      calc _ ≤ Real.exp (q * s) * (K * (q - b.ε) * Real.exp (-b.ε * s)) := by
            gcongr; /-> ⊢ |g s| ≤ K * (q - b.ε) * Real.exp (-b.ε * s) -/ exact (hC s hs.1).trans (by gcongr)
        _ = _ := by rw [show (q - b.ε) * s = q * s + -b.ε * s by ring, Real.exp_add]; /-> ⊢ … = K * (Real.exp (q * s) * Real.exp (-b.ε * s) * ((q - b.ε) * 1)) -/ ring)
    ⟨ht, le_rfl⟩
  --> this : ‖a - ∫ (x : ℝ) in 0..t, Real.exp (q * x) * g x‖ ≤ K * Real.exp ((q - b.ε) * t)
  rw [e, abs_mul, Real.abs_exp]
  --> ⊢ Real.exp (-q * t) * |a - ∫ (s : ℝ) in 0..t, Real.exp (q * s) * g s| ≤ K * Real.exp (-b.ε * t)
  refine (mul_le_mul_of_nonneg_left this (Real.exp_pos _).le).trans_eq ?_
  --> ⊢ Real.exp (-q * t) * (K * Real.exp ((q - b.ε) * t)) = K * Real.exp (-b.ε * t)
  rw [mul_left_comm, ← Real.exp_add]; /-> ⊢ K * Real.exp (-q * t + (q - b.ε) * t) = K * Real.exp (-b.ε * t) -/ ring_nf

variable (b)
/-- How a basis function's coefficients change when it is translated. -/
structure Flow (m : ℕ) (C : Cfg → ℝ) (x : ℝ → Cfg → ℝ) : Prop where
  start : ∀ n ∈ b.lev (m+2), x 0 n = C n
  tl : ∀ t, ∀ ν ∈ b.lev (m+1), tl b.p (x t) ν = 0
  der : ∀ t, ∀ n ∈ b.lev (m+2), HasDerivAt (x · n) (b.Phi (x t) n) t
  small : ∀ n ∈ b.two (m+1), Small b (x · n)

lemma exists_flow (m C) : ∃ x, Flow b m C x := by
  let r (n : Cfg) := (n.map (b.p - ·)).sum
  let L (n : Cfg) (x : Cfg → ℝ) := ∑ j ∈ range b.p, b.rho j n * ∑ i ∈ Ico (j+1) b.p, x (i ::ₘ n.erase j)
  have hL n : Lin {k | r k < r n ∧ (n ∈ b.lev (m+2) → k ∈ b.lev (m+2))} (L n) := by
    refine .sum fun j _ => ?_
    --> j : ℕ;  x✝ : j ∈ range b.p
    --> ⊢ Lin … fun x => b.rho j n * ∑ i ∈ Ico (j + 1) b.p, x (i ::ₘ Multiset.erase n j)
    by_cases e : j ∈ n
    --> e : j ∈ n
    · have := Multiset.sum_map_erase (f := (b.p - ·)) e
      --> this : b.p - j + (Multiset.map (fun x => b.p - x) (Multiset.erase n j)).sum = (Multiset.map (fun x => b.p - x) n).sum
      refine .smul _ (.sum fun i hi => .ev ⟨?_, fun h => cons_lev (erase_lev h e) (mem_Ico.1 hi).2⟩)
      --> i : ℕ;  hi : i ∈ Ico (j + 1) b.p  ⊢ r (i ::ₘ Multiset.erase n j) < r n
      simp only [r, Multiset.map_cons, Multiset.sum_cons, mem_Ico] at *; /-> hi : j + 1 ≤ i ∧ i < b.p  ⊢ b.p - i + (Multiset.map (fun x => b.p - x) (Multiset.erase n j)).sum < (Multiset.map (fun x => b.p - x) n).sum -/ omega
    --> e : j ∉ n
    · simpa [b.rho_zero e] using Lin.zero
  obtain ⟨y, hy⟩ := triangular r (fun (y : Cfg → ℝ → ℝ) n t => Real.exp (-rate b n * t) *
      (C n - ∫ s in (0:ℝ)..t, Real.exp (rate b n * s) * L n (y · s))) fun x y n h => by
    --> x y : Cfg → ℝ → ℝ;  n : Cfg;  h : ∀ (k : Cfg), r k < r n → x k = y k
    --> ⊢ (fun t => Real.exp (-rate b n * t) * (C n - ∫ (s : ℝ) in 0..t, Real.exp (rate b n * s) * L n fun x_1 => x x_1 s)) = fun t => Real.exp (-rate b n * t) * (C n - ∫ (s : ℝ) in 0..t, Real.exp (rate b n * s) * L n fun x => y x s)
    have this s : L n (x · s) = L n (y · s) := 
      (hL n).congr (x := (x · s)) (y := (y · s)) fun k hk => congrFun (h k hk.1) s
    simp only [this]
  --> y : Cfg → ℝ → ℝ
  --> hy : ∀ (n : Cfg), y n = fun t => Real.exp (-rate b n * t) * (C n - ∫ (s : ℝ) in 0..t, Real.exp (rate b n * s) * L n fun x => y x s)
  have key n (hn : n ∈ b.lev (m+2)) :
      Small b (y n) ∧ ∀ t, HasDerivAt (y n) (-rate b n * y n t - L n (y · t)) t := by
    induction hr : r n using Nat.strong_induction_on generalizing n with
    | _ i ih =>
      --> i : ℕ
      --> ih : ∀ m_1 < i, ∀ n ∈ b.lev (m + 2), r n = m_1 → Small b (y n) ∧ ∀ (t : ℝ), HasDerivAt (y n) (-rate b n * y n t - L n fun x => y x t) t
      --> hr : r n = i
      refine ((hL n).small (x := fun t k => y k t)
        fun k hk => (ih _ (hr ▸ hk.1) k (hk.2 hn) rfl).1).solve ?_ (hy n)
      --> ⊢ b.ε < rate b n
      obtain ⟨j, hj⟩ := Multiset.card_pos_iff_exists_mem.1 (show 0 < n.card by
        have := card_lev hn; /-> this : Multiset.card n + 1 = m + 2 -/ omega)
      --> j : ℕ;  hj : j ∈ n
      refine lt_of_lt_of_le ?_ (single_le_sum (f := fun j => b.rho j n / 2)
        (fun j _ => div_nonneg (b.rho_nonneg j n) two_pos.le) (mem_range.2 ((b.mem_lev.1 hn).2 j hj)))
      --> ⊢ b.ε < b.rho j n / 2
      have : (1:ℝ) ≤ n.count j := by exact_mod_cast Multiset.count_pos.2 hj
      simp only [rho]; /-> ⊢ b.ε < ↑(Multiset.count j n) * (2 * b.κ j + ↑(Multiset.count j n) - 1) / 2 -/ nlinarith [b.big j, b.κ_pos j]
  let x (t : ℝ) (n : Cfg) := if n.card = m then ∑ j ∈ range b.p, y (j ::ₘ n) t else y n t
  have x1 {n} (h : n ∈ b.lev (m+2)) t : x t n = y n t := if_neg (by have := card_lev h; /-> n : Cfg;  h : n ∈ b.lev (m + 2);  t : ℝ;  this : Multiset.card n + 1 = m + 2  ⊢ ¬Multiset.card n = m -/ omega)
  have x0 {n} (h : n ∈ b.lev (m+1)) t : x t n = ∑ j ∈ range b.p, y (j ::ₘ n) t :=
    if_pos (by have := card_lev h; /-> n : Cfg;  h : n ∈ b.lev (m + 1);  t : ℝ;  this : Multiset.card n + 1 = m + 1  ⊢ Multiset.card n = m -/ omega)
  have xt {n l} (h : n ∈ b.lev (m+1)) (hl : l ≤ b.p) t :
      tl l (x t) n = ∑ j ∈ Ico l b.p, y (j ::ₘ n) t := by
    rw [tl, x0 h, sum_Ico_eq_sub _ hl]; congr 1
    --> ⊢ ∑ j ∈ range l, x t (j ::ₘ n) = ∑ k ∈ range l, y (k ::ₘ n) t
    exact sum_congr rfl fun j hj => x1 (cons_lev h ((mem_range.1 hj).trans_le hl)) t
  refine ⟨x, fun n hn => by rw [x1 hn, hy]; simp, fun t ν hν => by simp [xt hν le_rfl],
    fun t n hn => ?_, ?_⟩
  --> t : ℝ;  n : Cfg;  hn : n ∈ b.lev (m + 2)  ⊢ HasDerivAt (fun x_1 => x x_1 n) (b.Phi (x t) n) t
  · simp only [x1 hn]
    --> ⊢ HasDerivAt (fun x => y n x) (b.Phi (x t) n) t
    refine ((key n hn).2 t).congr_deriv ?_
    --> ⊢ (-rate b n * y n t - L n fun x => y x t) = b.Phi (x t) n
    simp only [L, rate, Phi, ← sum_neg_distrib, sum_mul, ← sum_sub_distrib]
    --> ⊢ ∑ x ∈ range b.p, (-(b.rho x n / 2) * y n t - b.rho x n * ∑ x_1 ∈ Ico (x + 1) b.p, y (x_1 ::ₘ Multiset.erase n x) t) = ∑ x_1 ∈ range b.p, -(b.rho x_1 n * mid x_1 (x t) (Multiset.erase n x_1))
    refine sum_congr rfl fun j hj => ?_
    --> j : ℕ;  hj : j ∈ range b.p
    --> ⊢ -(b.rho j n / 2) * y n t - b.rho j n * ∑ x ∈ Ico (j + 1) b.p, y (x ::ₘ Multiset.erase n j) t = -(b.rho j n * mid j (x t) (Multiset.erase n j))
    rw [mem_range] at hj
    --> hj : j < b.p
    by_cases e : j ∈ n
    --> e : j ∈ n
    · rw [mid, xt (erase_lev hn e) hj.le, sum_eq_sum_Ico_succ_bot hj, Multiset.cons_erase e, x1 hn]
      --> ⊢ … = -(b.rho j n * (y n t + ∑ k ∈ Ico (j + 1) b.p, y (k ::ₘ Multiset.erase n j) t - y n t / 2))
      ring
    --> e : j ∉ n
    · simp [b.rho_zero e]
  --> ⊢ ∀ n ∈ b.two (m + 1), Small b fun x_1 => x x_1 n
  · rintro n (hn | hn)
    --> n : Cfg;  hn : n ∈ b.lev (m + 1)
    · simp only [x0 hn]
      --> ⊢ Small b fun x => ∑ j ∈ range b.p, y (j ::ₘ n) x
      exact (Lin.sum fun j hj => Lin.ev (X := {n | n ∈ b.lev (m+2)}) (n := j ::ₘ n)
        (cons_lev hn (mem_range.1 hj))).small (x := fun t k => y k t) fun k hk => (key k hk).1
    --> n : Cfg;  hn : n ∈ b.lev (m + 1 + 1)
    · simp only [x1 hn]; /-> ⊢ Small b fun x => y n x -/ exact (key n hn).1

def U (m : ℕ) (n : Cfg) : ℝ → Cfg → ℝ := (exists_flow b m fun k => if k = n then 1 else 0).choose
lemma U_flow (m n) : Flow b m (fun k => if k = n then 1 else 0) (U b m n) := Exists.choose_spec _

/-- The basis function `n`, at the positions `s 0 ≥ s 1 ≥ ... ≥ s (m-1)`, measured from `s m`. -/
def phi : ℕ → (ℕ → ℝ) → Cfg → ℝ
  | 0, _, _ => 1
  | m+1, s, n => ∑ ν ∈ b.lev (m+1), U b m n (s m - s (m+1)) ν * phi m s ν

lemma Lin.map_sum {X : Set Cfg} {L} (h : Lin X L) (s : Finset Cfg) (C : Cfg → ℝ) (x : Cfg → Cfg → ℝ) :
    L (fun k => ∑ n ∈ s, C n * x n k) = ∑ n ∈ s, C n * L (x n) := by
  induction h with
  --> ⊢ ((fun x => 0) fun k => ∑ n ∈ s, C n * x n k) = ∑ n ∈ s, C n * (fun x => 0) (x n)
  | zero => simp
  --> n✝ : Cfg;  a✝ : n✝ ∈ X
  --> ⊢ ((fun x => x n✝) fun k => ∑ n ∈ s, C n * x n k) = ∑ n ∈ s, C n * (fun x => x n✝) (x n)
  | ev => rfl
  --> a✝¹ : Lin X L✝;  a✝ : Lin X M✝;  i : (L✝ fun k => ∑ n ∈ s, C n * x n k) = ∑ n ∈ s, C n * L✝ (x n)
  --> j : (M✝ fun k => ∑ n ∈ s, C n * x n k) = ∑ n ∈ s, C n * M✝ (x n)
  --> ⊢ ((fun x => L✝ x + M✝ x) fun k => ∑ n ∈ s, C n * x n k) = ∑ n ∈ s, C n * (fun x => L✝ x + M✝ x) (x n)
  | add _ _ i j => simp only [i, j, mul_add, sum_add_distrib]
  --> a : ℝ;  a✝ : Lin X L✝;  i : (L✝ fun k => ∑ n ∈ s, C n * x n k) = ∑ n ∈ s, C n * L✝ (x n)
  --> ⊢ ((fun x => a * L✝ x) fun k => ∑ n ∈ s, C n * x n k) = ∑ n ∈ s, C n * (fun x => a * L✝ x) (x n)
  | smul a _ i => simp only [i, mul_sum, mul_left_comm]

lemma phi_step (m) (C : Cfg → ℝ) : ∃ x, Flow b m C x ∧ ∀ s,
    ∑ n ∈ b.lev (m+2), C n * phi b (m+1) s n = ∑ ν ∈ b.lev (m+1), x (s m - s (m+1)) ν * phi b m s ν := by
  refine ⟨fun t k => ∑ n ∈ b.lev (m+2), C n * U b m n t k, ⟨fun k hk => ?_, fun t k hk => ?_,
    fun t k hk => ?_, fun k hk => ?_⟩, fun s => ?_⟩
  --> k : Cfg;  hk : k ∈ b.lev (m + 2)  ⊢ ∑ n ∈ b.lev (m + 2), C n * U b m n 0 k = C k
  · simp [(U_flow b m _).start k hk, hk]
  --> t : ℝ;  k : Cfg;  hk : k ∈ b.lev (m + 1)
  --> ⊢ tl b.p (fun k => ∑ n ∈ b.lev (m + 2), C n * U b m n t k) k = 0
  · rw [(b.lin_tl hk le_rfl).map_sum _ C fun n => U b m n t]; /-> ⊢ ∑ n ∈ b.lev (m + 2), C n * tl b.p (U b m n t) k = 0 -/ simp [(U_flow b m _).tl t k hk]
  --> t : ℝ;  k : Cfg;  hk : k ∈ b.lev (m + 2)
  --> ⊢ HasDerivAt (fun x => ∑ n ∈ b.lev (m + 2), C n * U b m n x k) (b.Phi (fun k => ∑ n ∈ b.lev (m + 2), C n * U b m n t k) k) t
  · rw [(b.lin_Phi hk).map_sum _ C fun n => U b m n t]
    --> ⊢ HasDerivAt … (∑ n ∈ b.lev (m + 2), C n * b.Phi (U b m n t) k) t
    exact .fun_sum fun n _ => ((U_flow b m n).der t k hk).const_mul _
  --> k : Cfg;  hk : k ∈ b.two (m + 1)  ⊢ Small b fun x => ∑ n ∈ b.lev (m + 2), C n * U b m n x k
  · exact (Lin.sum fun n _ => (Lin.ev (Set.mem_univ n)).smul (C n)).small
      (x := fun t n => U b m n t k) fun n _ => (U_flow b m n).small k hk
  --> s : ℕ → ℝ
  --> ⊢ … = ∑ ν ∈ b.lev (m + 1), (fun t k => ∑ n ∈ b.lev (m + 2), C n * U b m n t k) (s m - s (m + 1)) ν * phi b m s ν
  · simp only [phi, mul_sum, sum_mul, mul_assoc]; /-> ⊢ ∑ n ∈ b.lev (m + 2), ∑ i ∈ b.lev (m + 1), C n * (U b m n (s m - s (m + 1)) i * phi b m s i) = ∑ x ∈ b.lev (m + 1), ∑ x_1 ∈ b.lev (m + 2), C x_1 * (U b m x_1 (s m - s (m + 1)) x * phi b m s x) -/ exact sum_comm

lemma eq_two {x y : Cfg → ℝ} (h : ∀ n ∈ b.lev (m+1), x n = y n)
    (hx : ∀ n ∈ b.lev m, tl b.p x n = 0) (hy : ∀ n ∈ b.lev m, tl b.p y n = 0) :
    ∀ n ∈ b.two m, x n = y n := by
  rintro n (hn | hn)
  --> n : Cfg;  hn : n ∈ b.lev m
  · rw [sub_eq_zero.1 (hx n hn), sub_eq_zero.1 (hy n hn)]
    --> ⊢ ∑ j ∈ range b.p, x (j ::ₘ n) = ∑ j ∈ range b.p, y (j ::ₘ n)
    exact sum_congr rfl fun j hj => h _ (cons_lev hn (mem_range.1 hj))
  --> n : Cfg;  hn : n ∈ b.lev (m + 1)
  · exact h n hn

lemma phi_face {C : Cfg → ℝ} (h : ∀ n ∈ b.lev (m+1), tl b.p C n = 0) {s : ℕ → ℝ} (e : s m = s (m+1)) :
    ∑ n ∈ b.lev (m+2), C n * phi b (m+1) s n = ∑ ν ∈ b.lev (m+1), C ν * phi b m s ν := by
  obtain ⟨x, fl, k⟩ := phi_step b m C
  --> x : ℝ → Cfg → ℝ;  fl : Flow b m C x
  --> k : ∀ (s : ℕ → ℝ), ∑ n ∈ b.lev (m + 2), C n * phi b (m + 1) s n = ∑ ν ∈ b.lev (m + 1), x (s m - s (m + 1)) ν * phi b m s ν
  rw [k, e, sub_self]
  --> ⊢ ∑ ν ∈ b.lev (m + 1), x 0 ν * phi b m s ν = ∑ ν ∈ b.lev (m + 1), C ν * phi b m s ν
  exact sum_congr rfl fun n hn => by rw [eq_two b fl.start (fl.tl 0) h n (two_l hn)]

lemma phi_good {X : ℕ → E →L[ℝ] ℝ} {W : Submodule ℝ E} (h : Up c.dirs D m) (hW : Up W D m)
    (hX : ∀ j ≤ m, ∀ i, X i (D j) = if i < j then 1 else 0) (hf : Dec c f) {C : Cfg → ℝ}
    (hz : ∀ i < m, X i z = X (i+1) z) (e : ∀ y ∈ W, (∀ i, m ≤ i → X i y = 0) →
      f (z + y) = ∑ n ∈ b.lev (m+1), C n * phi b m (X · (z + y)) n) :
    Good b D m f z ∧ ∀ n ∈ b.lev (m+1), co b D f z n = C n := by
  induction m generalizing z C with
  | zero =>
    --> h : Up c.dirs D 0;  hW : Up (↑W) D 0;  hX : ∀ j ≤ 0, ∀ (i : ℕ), (X i) (D j) = if i < j then 1 else 0
    --> hz : ∀ i < 0, (X i) z = (X (i + 1)) z
    --> e : ∀ y ∈ W, (∀ (i : ℕ), 0 ≤ i → (X i) y = 0) → f (z + y) = ∑ n ∈ b.lev (0 + 1), C n * phi b 0 (fun x => (X x) (z + y)) n
    --> ⊢ Good b D 0 f z ∧ ∀ n ∈ b.lev (0 + 1), co b D f z n = C n
    refine ⟨fun _ _ k => (by cases k), ?_⟩
    --> ⊢ ∀ n ∈ b.lev (0 + 1), co b D f z n = C n
    simpa [lev_one, co, P_zero, phi] using e 0 W.zero_mem (by simp)
  | succ m ih =>
    --> ih : ∀ {z : E}, Up c.dirs D m → Up (↑W) D m → (∀ j ≤ m, ∀ (i : ℕ), (X i) (D j) = if i < j then 1 else 0) → ∀ {C : Cfg → ℝ}, (∀ i < m, (X i) z = (X (i + 1)) z) → (∀ y ∈ W, (∀ (i : ℕ), m ≤ i → (X i) y = 0) → f (z + y) = ∑ n ∈ b.lev (m + 1), C n * phi b m (fun x => (X x) (z + y)) n) → Good b D m f z ∧ ∀ n ∈ b.lev (m + 1), co b D f z n = C n
    --> h : Up c.dirs D (m + 1);  hW : Up (↑W) D (m + 1)
    --> hX : ∀ j ≤ m + 1, ∀ (i : ℕ), (X i) (D j) = if i < j then 1 else 0
    --> hz : ∀ i < m + 1, (X i) z = (X (i + 1)) z
    --> e : ∀ y ∈ W, (∀ (i : ℕ), m + 1 ≤ i → (X i) y = 0) → f (z + y) = ∑ n ∈ b.lev (m + 1 + 1), C n * phi b (m + 1) (fun x => (X x) (z + y)) n
    --> ⊢ Good b D (m + 1) f z ∧ ∀ n ∈ b.lev (m + 1 + 1), co b D f z n = C n
    obtain ⟨x, fl, k⟩ := phi_step b m C
    --> x : ℝ → Cfg → ℝ;  fl : Flow b m C x
    --> k : ∀ (s : ℕ → ℝ), ∑ n ∈ b.lev (m + 2), C n * phi b (m + 1) s n = ∑ ν ∈ b.lev (m + 1), x (s m - s (m + 1)) ν * phi b m s ν
    have hD := hX _ le_rfl
    --> hD : ∀ (i : ℕ), (X i) (D (m + 1)) = if i < m + 1 then 1 else 0
    have i (t : ℝ) := ih (z := z + t • D (m+1)) (C := x t) h.pred hW.pred (fun j hj => hX j (by omega))
      (fun i hi => by simp [hD, hz i (by omega), hi, hi.le]) fun y hy y0 => by
        --> t : ℝ;  y : E;  hy : y ∈ W;  y0 : ∀ (i : ℕ), m ≤ i → (X i) y = 0
        --> ⊢ f (z + t • D (m + 1) + y) = ∑ n ∈ b.lev (m + 1), x t n * phi b m (fun x => (X x) (z + t • D (m + 1) + y)) n
        rw [add_assoc, e _ (W.add_mem (W.smul_mem t hW.top) hy)
          fun i hi => by simp [hD, y0 i (by omega)]; omega, k]
        --> ⊢ ∑ ν ∈ b.lev (m + 1), x ((X m) (z + (t • D (m + 1) + y)) - (X (m + 1)) (z + (t • D (m + 1) + y))) ν * phi b m (fun x => (X x) (z + (t • D (m + 1) + y))) ν = ∑ n ∈ b.lev (m + 1), x t n * phi b m (fun x => (X x) (z + (t • D (m + 1) + y))) n
        congr! 3
        --> x✝ : Cfg;  a✝ : x✝ ∈ b.lev (m + 1)
        --> ⊢ (X m) (z + (t • D (m + 1) + y)) - (X (m + 1)) (z + (t • D (m + 1) + y)) = t
        simp [hD, y0, hz m]
    --> i : ∀ (t : ℝ), Good b D m f (z + t • D (m + 1)) ∧ ∀ n ∈ b.lev (m + 1), co b D f (z + t • D (m + 1)) n = x t n
    set d := fun (t : ℝ) n => co b D f (z + t • D (m+1)) n - 1 * x t n with hd
    have dd t : HasDerivAt (fun t => b.ip (m+2) (d t) (d t))
        (2 * b.ip (m+2) (d t) (b.Phi (d t))) t := by
      simp only [ip, av, mul_sum]
      --> ⊢ HasDerivAt (fun t => ∑ x ∈ b.lev (m + 2), b.wt x * (d t x * d t x)) (∑ i ∈ b.lev (m + 2), 2 * (b.wt i * (d t i * b.Phi (d t) i))) t
      refine .fun_sum fun n hn => ?_
      --> n : Cfg;  hn : n ∈ b.lev (m + 2)
      --> ⊢ HasDerivAt (fun t => b.wt n * (d t n * d t n)) (2 * (b.wt n * (d t n * b.Phi (d t) n))) t
      have : HasDerivAt (d · n) (b.Phi (d t) n) t := by
        rw [hd, Phi_lin]
        --> ⊢ HasDerivAt (fun x_1 => (fun t n => co b D f (z + t • D (m + 1)) n - 1 * x t n) x_1 n) (b.Phi (co b D f (z + t • D (m + 1))) n - 1 * b.Phi (x t) n) t
        exact ((P_der b h hf (by simpa using card_lev hn)).d z t).sub ((fl.der t n hn).const_mul 1)
      exact ((this.mul this).const_mul _).congr_deriv (by ring)
    have mono := monotone_of_hasDerivAt_nonneg dd fun t => by
      --> t : ℝ  ⊢ 0 t ≤ 2 * b.ip (m + 2) (d t) (b.Phi (d t))
      have := b.mass_id (m+1) (d t) _ fun _ _ => rfl
      --> this : 2 * b.ip (m + 1 + 1) (d t) (b.Phi (d t)) + b.ip (m + 1) (d t) (d t) = b.ip (m + 1) (tl b.p (d t)) (tl b.p (d t))
      rw [(b.bil_ip (m+1)).null (x := d t) fun n hn => by simp [hd, (i t).2 n hn], add_zero] at this
      --> this : 2 * b.ip (m + 1 + 1) (d t) (b.Phi (d t)) = b.ip (m + 1) (tl b.p (d t)) (tl b.p (d t))
      exact ((b.bil_ip _).nonneg _).trans_eq this.symm
    --> mono : Monotone fun t => b.ip (m + 2) (d t) (d t)
    have lim : Tendsto (fun t => b.ip (m+2) (d t) (d t)) atTop (𝓝 (∑ _n ∈ b.lev (m+2), 0)) := by
      refine tendsto_finsetSum _ fun n hn => ?_
      --> n : Cfg;  hn : n ∈ b.lev (m + 2)
      --> ⊢ Tendsto (fun t => b.wt n * (fun n => d t n * d t n) n) atTop (𝓝 0)
      have := (((P_op b h (card_two (two_r hn))).dec hf).lim h.top z).sub
        (fl.small n (two_r hn)).lim
      --> this : Tendsto (fun x_1 => P b D n f (z + x_1 • D (m + 1)) - x x_1 n) atTop (𝓝 (0 - 0))
      simpa [hd, co] using (this.mul this).const_mul (b.wt n)
    have eq t : ∀ n ∈ b.two (m+1), co b D f (z + t • D (m+1)) n = x t n := by
      rintro n (hn | hn)
      --> n : Cfg;  hn : n ∈ b.lev (m + 1)
      · exact (i t).2 n hn
      --> n : Cfg;  hn : n ∈ b.lev (m + 1 + 1)
      have := (sum_eq_zero_iff_of_nonneg fun n _ =>
        mul_nonneg (b.wt_pos n).le (mul_self_nonneg (d t n))).1
        (le_antisymm ((mono.ge_of_tendsto lim t).trans_eq sum_const_zero)
          ((b.bil_ip _).nonneg _)) n hn
      --> this : b.wt n * (d t n * d t n) = 0
      simpa [(b.wt_pos n).ne', hd, sub_eq_zero] using this
    refine ⟨fun ν y t => ?_, fun n hn => by simpa [fl.start n hn] using eq 0 n (two_r hn)⟩
    --> ν : Cfg;  y : E;  t : Test b D (m + 1) ν y  ⊢ tau b D ν f (z + y) = 0
    cases t with
    --> t✝ : ℝ;  a✝ : 0 ≤ t✝;  hν : ν ∈ b.lev (m + 1)  ⊢ tau b D ν f (z + t✝ • D (m + 1)) = 0
    | top hν => exact ((b.lin_tl hν le_rfl).congr (eq _)).trans (fl.tl _ _ hν)
    --> t✝ : ℝ;  a✝ : 0 ≤ t✝;  t : Test b D m ν y✝  ⊢ tau b D ν f (z + (t✝ • D (m + 1) + y✝)) = 0
    | step t => rw [← add_assoc]; /-> ⊢ tau b D ν f (z + t✝ • D (m + 1) + y✝) = 0 -/ exact (i _).1 _ _ t

variable {b} in
lemma Small.decays {g} (h : Small b g) {S : Set E} (Y : E →L[ℝ] ℝ) (hS : ∀ y ∈ S, 0 ≤ Y y) :
    Decays S (fun y => b.ε * Y y) fun z => g (Y z) := by
  obtain ⟨cg, C, hC⟩ := h
  --> cg : Continuous g;  C : ℝ;  hC : ∀ (t : ℝ), 0 ≤ t → |g t| ≤ C * Real.exp (-b.ε * t)
  refine ⟨by fun_prop, fun R => ?_⟩
  --> R : ℝ
  --> ⊢ ∃ C, 0 ≤ C ∧ ∀ (z : E), ‖z‖ ≤ R → ∀ y ∈ S, |(fun z => g (Y z)) (z + y)| ≤ C * Real.exp (-(fun y => b.ε * Y y) y)
  obtain ⟨K, hK⟩ := (isCompact_Icc (a := -(‖Y‖ * R)) (b := 0)).exists_bound_of_continuousOn
    (f := fun t => g t / Real.exp (-b.ε * t)) (by fun_prop (disch := simp))
  --> K : ℝ;  hK : ∀ x ∈ Set.Icc (-(‖Y‖ * R)) 0, ‖g x / Real.exp (-b.ε * x)‖ ≤ K
  have k t (ht : -(‖Y‖ * R) ≤ t) : |g t| ≤ max |C| K * Real.exp (-b.ε * t) := by
    rcases le_total 0 t with h | h
    --> h : 0 ≤ t
    · exact (hC t h).trans (by gcongr; /-> ⊢ C ≤ max |C| K -/ exact le_max_of_le_left (le_abs_self _))
    --> h : t ≤ 0
    · exact (div_le_iff₀ (Real.exp_pos _)).1 (le_max_of_le_right (by simpa using hK t ⟨ht, h⟩))
  refine ⟨max |C| K * Real.exp (b.ε * (‖Y‖ * R)), by positivity, fun z hz y hy => ?_⟩
  --> z : E;  hz : ‖z‖ ≤ R;  y : E;  hy : y ∈ S
  --> ⊢ |(fun z => g (Y z)) (z + y)| ≤ max |C| K * Real.exp (b.ε * (‖Y‖ * R)) * Real.exp (-(fun y => b.ε * Y y) y)
  have h2 := (abs_le.1 (Y.le_opNorm_of_le hz)).1
  --> h2 : -(‖Y‖ * R) ≤ Y z
  simp only [map_add]
  --> ⊢ |g (Y z + Y y)| ≤ max |C| K * Real.exp (b.ε * (‖Y‖ * R)) * Real.exp (-(b.ε * Y y))
  refine (k _ (by linarith [hS y hy])).trans ?_
  --> ⊢ max |C| K * Real.exp (-b.ε * (Y z + Y y)) ≤ max |C| K * Real.exp (b.ε * (‖Y‖ * R)) * Real.exp (-(b.ε * Y y))
  rw [mul_assoc, ← Real.exp_add]; gcongr; /-> ⊢ -b.ε * (Y z + Y y) ≤ b.ε * (‖Y‖ * R) + -(b.ε * Y y) -/ nlinarith [b.pos]

lemma phi_smooth {S : Set E} (X : ℕ → E →L[ℝ] ℝ) (hS : ∀ y ∈ S, ∀ i, X (i+1) y ≤ X i y) (m n) :
    Smooth S (fun y => b.ε * (X 0 y - X m y)) fun z => phi b m (X · z) n := by
  induction m generalizing n with
  --> ⊢ Smooth S (fun y => b.ε * ((X 0) y - (X 0) y)) fun z => phi b 0 (fun x => (X x) z) n
  | zero => simpa [phi] using Smooth.const 1
  | succ m ih =>
    --> ih : ∀ (n : Cfg), Smooth S (fun y => b.ε * ((X 0) y - (X m) y)) fun z => phi b m (fun x => (X x) z) n
    --> ⊢ Smooth S (fun y => b.ε * ((X 0) y - (X (m + 1)) y)) fun z => phi b (m + 1) (fun x => (X x) z) n
    refine .sum fun ν hν => .mul (ℓ := fun y => b.ε * (X m - X (m+1)) y) ?_ (ih ν)
      fun y _ => by simp; /-> ν : Cfg;  hν : ν ∈ b.lev (m + 1);  y : E;  x✝ : y ∈ S  ⊢ b.ε * ((X 0) y - (X (m + 1)) y) ≤ b.ε * ((X m) y - (X (m + 1)) y) + b.ε * ((X 0) y - (X m) y) -/ linarith
    --> ν : Cfg;  hν : ν ∈ b.lev (m + 1)
    --> ⊢ Smooth S (fun y => b.ε * (X m - X (m + 1)) y) fun z => U b m n ((fun x => (X x) z) m - (fun x => (X x) z) (m + 1)) ν
    have fl := U_flow b m n
    --> fl : Flow b m (fun k => if k = n then 1 else 0) (U b m n)
    have s := fl.small ν (two_l hν)
    --> s : Small b fun x => U b m n x ν
    have s' := (Lin.sum fun j hj => b.lin_Phi (cons_lev hν (mem_range.1 hj))).small fl.small
    --> s' : Small b fun t => ∑ i ∈ range b.p, b.Phi (U b m n t) (i ::ₘ ν)
    have d t : HasDerivAt (U b m n · ν) (∑ j ∈ range b.p, b.Phi (U b m n t) (j ::ₘ ν)) t := by
      rw [funext fun t => sub_eq_zero.1 (fl.tl t ν hν)]
      --> ⊢ HasDerivAt (fun t => ∑ j ∈ range b.p, U b m n t (j ::ₘ ν)) (∑ j ∈ range b.p, b.Phi (U b m n t) (j ::ₘ ν)) t
      exact .fun_sum fun j hj => fl.der t _ (cons_lev hν (mem_range.1 hj))
    have hY : ∀ y ∈ S, 0 ≤ (X m - X (m+1)) y := fun y hy => by simpa using hS y hy m
    refine ⟨(contDiff_one_iff_deriv.2 ⟨fun t => (d t).differentiableAt, ?_⟩).comp
      (X m - X (m+1)).contDiff, s.decays _ hY, fun v => ?_⟩
    --> ⊢ Continuous (deriv fun x => U b m n x ν)
    · rw [funext fun t => (d t).deriv]; /-> ⊢ Continuous fun t => ∑ j ∈ range b.p, b.Phi (U b m n t) (j ::ₘ ν) -/ exact s'.1
    --> v : E  ⊢ Decays S … (pd v …)
    · convert (s'.decays _ hY).smul ((X m - X (m+1)) v) using 2 with z
      --> z : E
      --> ⊢ pd v (fun z => …) z = (X m - X (m + 1)) v * ∑ i ∈ range b.p, b.Phi (U b m n ((X m - X (m + 1)) z)) (i ::ₘ ν)
      exact (congrArg (· v) ((d _).comp_hasFDerivAt z (X m - X (m+1)).hasFDerivAt).fderiv).trans
        (mul_comm _ _)

/-- Coordinates `X` for `m` particles on one side, and `X'` for the other side. -/
structure Coords (D : ℕ → E) (m : ℕ) (X X' : ℕ → E →L[ℝ] ℝ) : Prop where
  own : ∀ j ≤ m, ∀ i, X i (D j) = if i < j then 1 else 0
  other : ∀ j ≤ m, ∀ i, X' i (D j) = 0

lemma phi_fine {X X' : ℕ → E →L[ℝ] ℝ} (h : Up c.dirs D k) (h' : Up c.dirs D' m)
    (x : Coords D k X X') (x' : Coords D' m X' X) (hf : Dec c f) {C : Cfg → Cfg → ℝ}
    (hC : ∀ a ∈ b.lev (k+1), ∀ n ∈ b.lev m, tl b.p (C a) n = 0)
    (e : ∀ z, f z = ∑ n ∈ b.lev (m+1), (∑ a ∈ b.lev (k+1), C a n * phi b k (X · z) a) *
      phi b m (X' · z) n) :
    Fine b D k D' m f ∧ ∀ a ∈ b.lev (k+1), ∀ n ∈ b.two m, P b D a (P b D' n f) 0 = C a n := by
  let W (X : ℕ → E →L[ℝ] ℝ) : Submodule ℝ E := ⨅ i, (X i).ker
  have hW {X z} : z ∈ W X ↔ ∀ i, X i z = 0 := by simp [W]
  have u : Up (W X') D k := fun j hj => hW.2 (x.other _ hj)
  have u' : Up (W X) D' m := fun j hj => hW.2 (x'.other _ hj)
  have i z (hz : z ∈ W X') := phi_good b (z := z) h' u' x'.own hf
    (C := fun n => ∑ a ∈ b.lev (k+1), C a n * phi b k (X · z) a) (by simp [hW.1 hz])
    fun y hy _ => by simp [e, hW.1 hy]
  --> i : ∀ z ∈ W X', Good b D' m f z ∧ ∀ n ∈ b.lev (m + 1), co b D' f z n = ∑ a ∈ b.lev (k + 1), C a n * phi b k (fun x => (X x) z) a
  have j n (hn : n ∈ b.two m) := phi_good b (z := 0) h u x.own ((P_op b h' (card_two hn)).dec hf)
    (C := (C · n)) (by simp) fun y hy _ => by
      --> n : Cfg;  hn : n ∈ b.two m;  y : E;  hy : y ∈ W X';  x✝ : ∀ (i : ℕ), k ≤ i → (X i) y = 0
      --> ⊢ P b D' n f (0 + y) = ∑ n_1 ∈ b.lev (k + 1), C n_1 n * phi b k (fun x => (X x) (0 + y)) n_1
      rw [zero_add]
      --> ⊢ P b D' n f y = ∑ n_1 ∈ b.lev (k + 1), C n_1 n * phi b k (fun x => (X x) y) n_1
      refine eq_two b (i y hy).2 (fun _ => (i y hy).1.here) (fun ν hν => ?_) n hn
      --> ν : Cfg;  hν : ν ∈ b.lev m
      --> ⊢ tl b.p (fun n => ∑ a ∈ b.lev (k + 1), C a n * phi b k (fun x => (X x) y) a) ν = 0
      simp only [mul_comm (C _ _)]
      --> ⊢ tl b.p (fun n => ∑ x ∈ b.lev (k + 1), phi b k (fun x => (X x) y) x * C x n) ν = 0
      rw [(b.lin_tl hν le_rfl).map_sum]
      --> ⊢ ∑ n ∈ b.lev (k + 1), phi b k (fun x => (X x) y) n * tl b.p (C n) ν = 0
      exact sum_eq_zero fun a ha => by simp [hC a ha ν hν]
  --> j : ∀ n ∈ b.two m, Good b D k (P b D' n f) 0 ∧ ∀ n_1 ∈ b.lev (k + 1), co b D (P b D' n f) 0 n_1 = C n_1 n
  exact ⟨⟨⟨_, u, fun z hz => (i z hz).1⟩, fun n hn => (j n hn).1⟩, fun a ha n hn => (j n hn).2 a ha⟩

end Atom
end

/-! ## A Poincaré and trace inequality in each cone -/
noncomputable section
namespace Atom
open Finset

variable {E : Type} [NormedAddCommGroup E] [NormedSpace ℝ E] {c : Cone E} {f g : E → ℝ} {v z : E}
  {V : Set E} {D D' : ℕ → E} {k m : ℕ} {Q Q' θ θ' : ℕ → ℝ} {lam : ℝ}

/-- The overlap with an exponential, whose rate in the `j`th gap is `Q j`. -/
def pw (Q : ℕ → ℝ) (D : ℕ → E) : ℕ → (E → ℝ) → E → ℝ
  | 0, f => f
  | m+1, f => G (Q (m+1)) (D (m+1)) (pw Q D m f)
def tw (Q : ℕ → ℝ) (D : ℕ → E) : ℕ → (E → ℝ) → E → ℝ
  | 0, _ => fun _ => 0
  | m+1, f => fun z => pw Q D m f z - 2 * Q (m+1) * pw Q D (m+1) f z
def gram (Q Q' : ℕ → ℝ) (m : ℕ) : ℝ := ∏ j ∈ range m, (Q (j+1) + Q' (j+1))
def depth (Q : ℕ → ℝ) (m : ℕ) : ℝ := ∑ j ∈ range m, (Q (j+1) - Q j) ^ 2
def Var (Q : ℕ → ℝ) (D : ℕ → E) (m : ℕ) (f : E → ℝ) (z : E) : ℝ :=
  I D m (fun z => f z ^ 2) z - gram Q Q m * pw Q D m f z ^ 2
def Pos (Q : ℕ → ℝ) (m : ℕ) : Prop := ∀ j < m, 0 < Q (j+1)
lemma Pos.pred (h : Pos Q (m+1)) : Pos Q m := fun j hj => h j (by omega)
lemma Pos.top (h : Pos Q (m+1)) : 0 < Q (m+1) := h m m.lt_succ_self
lemma Pos.gram (h : Pos Q m) : 0 < gram Q Q m :=
  prod_pos fun j hj => by linarith [h j (mem_range.1 hj)]
lemma gram_succ : gram Q Q' (m+1) = gram Q Q' m * (Q (m+1) + Q' (m+1)) := prod_range_succ _ _

lemma Up.pw (h : Up V D m) (q : Pos Q m) : Op V (pw Q D m) := by
  induction m with
  --> h : Up V D 0;  q : Pos Q 0  ⊢ Op V (Atom.pw Q D 0)
  | zero => exact .id
  --> ih : Up V D m → Pos Q m → Op V (Atom.pw Q D m);  h : Up V D (m + 1);  q : Pos Q (m + 1)
  --> ⊢ Op V (Atom.pw Q D (m + 1))
  | succ m ih => exact (ih h.pred q.pred).G q.top.le h.top
lemma Up.tw (h : Up V D m) (q : Pos Q m) : Op V (tw Q D m) := by
  cases m with
  --> h : Up V D 0;  q : Pos Q 0  ⊢ Op V (Atom.tw Q D 0)
  | zero => exact .zero
  --> h : Up V D (m + 1);  q : Pos Q (m + 1)  ⊢ Op V (Atom.tw Q D (m + 1))
  | succ m => exact (h.pred.pw q.pred).sub ((h.pw q).smul _)
lemma Up.var (h : Up c.dirs D m) (q : Pos Q m) (hf : Dec c f) : Dec c (Var Q D m f) :=
  (h.I.dec hf.sq).sub (((h.pw q).dec hf).sq.smul _)

/-- Bessel's inequality for two vectors. -/
structure Bes (c : Cone E) (M f g : E → ℝ) (p q r : ℝ) : Prop where
  dM : Dec c M
  df : Dec c f
  dg : Dec c g
  le : ∀ z x y, 2 * (x * f z + y * g z) - (x ^ 2 / p + 2 * x * y / q + y ^ 2 / r) ≤ M z

lemma Dec.bes (h : Dec c f) : Bes c (fun z => f z ^ 2) f f 1 1 1 :=
  ⟨h.sq, h, h, fun z x y => by nlinarith [sq_nonneg (f z - x - y)]⟩

lemma Bes.word {M p q r} (b : Bes c M f g p q r) (h : Up c.dirs D m) (hq : Pos Q m) (hq' : Pos Q' m) :
    Bes c (I D m M) (pw Q D m f) (pw Q' D m g) (p * gram Q Q m) (q * gram Q Q' m) (r * gram Q' Q' m) := by
  induction m with
  --> h : Up c.dirs D 0;  hq : Pos Q 0;  hq' : Pos Q' 0
  --> ⊢ Bes c (I D 0 M) (pw Q D 0 f) (pw Q' D 0 g) (p * gram Q Q 0) (q * gram Q Q' 0) (r * gram Q' Q' 0)
  | zero => simpa [gram, I, pw] using b
  | succ m ih =>
    --> ih : Up c.dirs D m → Pos Q m → Pos Q' m → Bes c (I D m M) (pw Q D m f) (pw Q' D m g) (p * gram Q Q m) (q * gram Q Q' m) (r * gram Q' Q' m)
    --> h : Up c.dirs D (m + 1);  hq : Pos Q (m + 1);  hq' : Pos Q' (m + 1)
    --> ⊢ Bes c (I D (m + 1) M) (pw Q D (m + 1) f) (pw Q' D (m + 1) g) (p * gram Q Q (m + 1)) (q * gram Q Q' (m + 1)) (r * gram Q' Q' (m + 1))
    have b := ih h.pred hq.pred hq'.pred
    --> b : Bes c (I D m M) (pw Q D m f) (pw Q' D m g) (p * gram Q Q m) (q * gram Q Q' m) (r * gram Q' Q' m)
    have a1 := hq.top
    --> a1 : 0 < Q (m + 1)
    have a2 := hq'.top
    --> a2 : 0 < Q' (m + 1)
    refine ⟨b.1.G h.top le_rfl, b.2.G h.top a1.le, b.3.G h.top a2.le, fun z x y => ?_⟩
    --> z : E;  x y : ℝ
    --> ⊢ 2 * (x * pw Q D (m + 1) f z + y * pw Q' D (m + 1) g z) - (x ^ 2 / (p * gram Q Q (m + 1)) + 2 * x * y / (q * gram Q Q' (m + 1)) + y ^ 2 / (r * gram Q' Q' (m + 1))) ≤ I D (m + 1) M z
    simp only [gram_succ, ← mul_assoc]
    --> ⊢ … - (x ^ 2 / (p * gram Q Q m * (Q (m + 1) + Q (m + 1))) + 2 * x * y / (q * gram Q Q' m * (Q (m + 1) + Q' (m + 1))) + y ^ 2 / (r * gram Q' Q' m * (Q' (m + 1) + Q' (m + 1)))) ≤ I D (m + 1) M z
    generalize p * gram Q Q m = p, q * gram Q Q' m = q, r * gram Q' Q' m = r at *
    --> b✝ : Bes c M f g p✝ q✝ r✝
    --> ih : Up c.dirs D m → Pos Q m → Pos Q' m → Bes c (I D m M) (pw Q D m f) (pw Q' D m g) p q r
    --> b : Bes c (I D m M) (pw Q D m f) (pw Q' D m g) p q r
    --> ⊢ … - (x ^ 2 / (p * (Q (m + 1) + Q (m + 1))) + 2 * x * y / (q * (Q (m + 1) + Q' (m + 1))) + y ^ 2 / (r * (Q' (m + 1) + Q' (m + 1)))) ≤ I D (m + 1) M z
    have i1 := (b.2.int h.top a1.le z).const_mul (2 * x)
    --> i1 : Integrable (fun x_1 => 2 * x * (Real.exp (-Q (m + 1) * x_1) * pw Q D m f (z + x_1 • D (m + 1)))) (volume.restrict (Set.Ioi 0))
    have i2 := (b.3.int h.top a2.le z).const_mul (2 * y)
    --> i2 : Integrable (fun x => 2 * y * (Real.exp (-Q' (m + 1) * x) * pw Q' D m g (z + x • D (m + 1)))) (volume.restrict (Set.Ioi 0))
    have i3 := (exp_neg_integrableOn_Ioi 0 (add_pos a1 a1)).const_mul (x ^ 2 / p)
    --> i3 : Integrable (fun x_1 => x ^ 2 / p * Real.exp (-(Q (m + 1) + Q (m + 1)) * x_1)) (volume.restrict (Set.Ioi 0))
    have i4 := (exp_neg_integrableOn_Ioi 0 (add_pos a1 a2)).const_mul (2 * x * y / q)
    --> i4 : Integrable (fun x_1 => 2 * x * y / q * Real.exp (-(Q (m + 1) + Q' (m + 1)) * x_1)) (volume.restrict (Set.Ioi 0))
    have i5 := (exp_neg_integrableOn_Ioi 0 (add_pos a2 a2)).const_mul (y ^ 2 / r)
    --> i5 : Integrable (fun x => y ^ 2 / r * Real.exp (-(Q' (m + 1) + Q' (m + 1)) * x)) (volume.restrict (Set.Ioi 0))
    have i6 : Integrable _ _ := b.1.int h.top le_rfl z
    --> i6 : Integrable (fun t => Real.exp (-0 * t) * I D m M (z + t • D (m + 1))) (volume.restrict (Set.Ioi 0))
    have := integral_mono (i1.fun_add i2) (i3.fun_add (i4.fun_add (i5.fun_add i6))) fun t => by
      --> t : ℝ
      --> ⊢ 2 * x * (Real.exp (-Q (m + 1) * t) * pw Q D m f (z + t • D (m + 1))) + 2 * y * (Real.exp (-Q' (m + 1) * t) * pw Q' D m g (z + t • D (m + 1))) ≤ x ^ 2 / p * Real.exp (-(Q (m + 1) + Q (m + 1)) * t) + (2 * x * y / q * Real.exp (-(Q (m + 1) + Q' (m + 1)) * t) + (y ^ 2 / r * Real.exp (-(Q' (m + 1) + Q' (m + 1)) * t) + Real.exp (-0 * t) * I D m M (z + t • D (m + 1))))
      have := b.le (z + t • D (m+1)) (x * Real.exp (-Q (m+1) * t)) (y * Real.exp (-Q' (m+1) * t))
      --> this : 2 * (x * Real.exp (-Q (m + 1) * t) * pw Q D m f (z + t • D (m + 1)) + y * Real.exp (-Q' (m + 1) * t) * pw Q' D m g (z + t • D (m + 1))) - ((x * Real.exp (-Q (m + 1) * t)) ^ 2 / p + 2 * (x * Real.exp (-Q (m + 1) * t)) * (y * Real.exp (-Q' (m + 1) * t)) / q + (y * Real.exp (-Q' (m + 1) * t)) ^ 2 / r) ≤ I D m M (z + t • D (m + 1))
      simp only [neg_add, add_mul, Real.exp_add, neg_zero, zero_mul, Real.exp_zero]
      --> ⊢ … ≤ x ^ 2 / p * (Real.exp (-Q (m + 1) * t) * Real.exp (-Q (m + 1) * t)) + (2 * x * y / q * (Real.exp (-Q (m + 1) * t) * Real.exp (-Q' (m + 1) * t)) + (y ^ 2 / r * (Real.exp (-Q' (m + 1) * t) * Real.exp (-Q' (m + 1) * t)) + 1 * I D m M (z + t • D (m + 1))))
      linear_combination this
    rw [integral_add i1 i2, integral_add i3 (i4.fun_add (i5.fun_add i6)),
      integral_add i4 (i5.fun_add i6), integral_add i5 i6] at this
    simp only [integral_const_mul, int_exp (add_pos a1 a1), int_exp (add_pos a1 a2),
      int_exp (add_pos a2 a2)] at this
    --> this : (2 * x * ∫ (a : ℝ) in Set.Ioi 0, Real.exp (-Q (m + 1) * a) * pw Q D m f (z + a • D (m + 1))) + 2 * y * ∫ (a : ℝ) in Set.Ioi 0, Real.exp (-Q' (m + 1) * a) * pw Q' D m g (z + a • D (m + 1)) ≤ x ^ 2 / p * (1 / (Q (m + 1) + Q (m + 1))) + (2 * x * y / q * (1 / (Q (m + 1) + Q' (m + 1))) + (y ^ 2 / r * (1 / (Q' (m + 1) + Q' (m + 1))) + ∫ (a : ℝ) in Set.Ioi 0, Real.exp (-0 * a) * I D m M (z + a • D (m + 1))))
    simp only [I, pw, G, ← div_div]
    --> ⊢ 2 * ((x * ∫ (t : ℝ) in Set.Ioi 0, Real.exp (-Q (m + 1) * t) * pw Q D m f (z + t • D (m + 1))) + y * ∫ (t : ℝ) in Set.Ioi 0, Real.exp (-Q' (m + 1) * t) * pw Q' D m g (z + t • D (m + 1))) - (x ^ 2 / p / (Q (m + 1) + Q (m + 1)) + 2 * x * y / q / (Q (m + 1) + Q' (m + 1)) + y ^ 2 / r / (Q' (m + 1) + Q' (m + 1))) ≤ ∫ (t : ℝ) in Set.Ioi 0, Real.exp (-0 * t) * I D m M (z + t • D (m + 1))
    linear_combination this

lemma pw_sq (h : Up c.dirs D m) (q : Pos Q m) (hf : Dec c f) (z) :
    gram Q Q m * pw Q D m f z ^ 2 ≤ I D m (fun z => f z ^ 2) z := by
  refine le_of_eq_of_le ?_ ((hf.bes.word h q q).le z (gram Q Q m * pw Q D m f z) 0)
  --> ⊢ gram Q Q m * pw Q D m f z ^ 2 = 2 * (gram Q Q m * pw Q D m f z * pw Q D m f z + 0 * pw Q D m f z) - ((gram Q Q m * pw Q D m f z) ^ 2 / (1 * gram Q Q m) + 2 * (gram Q Q m * pw Q D m f z) * 0 / (1 * gram Q Q m) + 0 ^ 2 / (1 * gram Q Q m))
  have := q.gram
  --> this : 0 < gram Q Q m
  field_simp; /-> ⊢ gram Q Q m ^ 2 * pw Q D m f z ^ 2 = gram Q Q m * pw Q D m f z * 2 * (gram Q Q m * pw Q D m f z + 0) - (gram Q Q m * pw Q D m f z * (gram Q Q m * pw Q D m f z + 2 * 0) + 0 ^ 2) -/ ring

lemma pw_der (h : Up c.dirs D (m+1)) (q : Pos Q (m+1)) (hf : Dec c f) :
    Der c (D (m+1)) (pw Q D (m+1) f) fun z => Q (m+1) * pw Q D (m+1) f z - pw Q D m f z :=
  ((h.pred.pw q.pred).dec hf).der h.top q.top.le

lemma var_der (h : Up c.dirs D (m+1)) (q : Pos Q (m+1)) (hf : Dec c f) :
    Der c (D (m+1)) (Var Q D (m+1) f) fun z => -(Var Q D m f z + gram Q Q m * tw Q D (m+1) f z ^ 2) :=
  (((h.pred.I.dec hf.sq).der h.top le_rfl).sub ((pw_der h q hf).sq.smul _)).to fun z => by
    --> ⊢ 0 * G 0 (D (m + 1)) (I D m fun z => f z ^ 2) z - I D m (fun z => f z ^ 2) z - gram Q Q (m + 1) * (2 * (pw Q D (m + 1) f z * (Q (m + 1) * pw Q D (m + 1) f z - pw Q D m f z))) = -(Var Q D m f z + gram Q Q m * tw Q D (m + 1) f z ^ 2)
    simp only [Var, tw, gram_succ]; /-> ⊢ … - gram Q Q m * (Q (m + 1) + Q (m + 1)) * … = -(I D m (fun z => f z ^ 2) z - gram Q Q m * pw Q D m f z ^ 2 + gram Q Q m * (pw Q D m f z - 2 * Q (m + 1) * pw Q D (m + 1) f z) ^ 2) -/ ring

lemma var_across (h : Up c.dirs D k) (q : Pos Q k) (h' : Up c.dirs D' m) (q' : Pos Q' m)
    (hf : Dec c f) (z) : gram Q Q k * Var Q' D' m (pw Q D k f) z ≤ I D k (Var Q' D' m f) z := by
  induction m generalizing z with
  | zero =>
    --> h' : Up c.dirs D' 0;  q' : Pos Q' 0
    --> ⊢ gram Q Q k * Var Q' D' 0 (pw Q D k f) z ≤ I D k (Var Q' D' 0 f) z
    have e f : Var Q' D' 0 f = fun _ => 0 := by ext; /-> ⊢ Var Q' D' 0 f x✝ = 0 -/ simp [Var, I, gram, pw]
    --> e : ∀ (f : E → ℝ), Var Q' D' 0 f = fun x => 0
    simp [e, h.I.map_zero]
  | succ m ih =>
    --> ih : Up c.dirs D' m → Pos Q' m → ∀ (z : E), gram Q Q k * Var Q' D' m (pw Q D k f) z ≤ I D k (Var Q' D' m f) z
    --> h' : Up c.dirs D' (m + 1);  q' : Pos Q' (m + 1)
    --> ⊢ gram Q Q k * Var Q' D' (m + 1) (pw Q D k f) z ≤ I D k (Var Q' D' (m + 1) f) z
    have d := ((var_der h' q' ((h.pw q).dec hf)).smul (gram Q Q k)).sub
      (h.I.der h'.top (var_der h' q' hf))
    --> d : Der c (D' (m + 1)) (fun z => gram Q Q k * Var Q' D' (m + 1) (pw Q D k f) z - I D k (Var Q' D' (m + 1) f) z) fun z => gram Q Q k * -(Var Q' D' m (pw Q D k f) z + gram Q' Q' m * tw Q' D' (m + 1) (pw Q D k f) z ^ 2) - I D k (fun z => -(Var Q' D' m f z + gram Q' Q' m * tw Q' D' (m + 1) f z ^ 2)) z
    have := d.le h'.top .zero (fun z => ?_) z
    --> this : gram Q Q k * Var Q' D' (m + 1) (pw Q D k f) z - I D k (Var Q' D' (m + 1) f) z ≤ G 0 (D' (m + 1)) (fun x => 0) z
    · simpa [G] using this
    --> ⊢ 0 ≤ gram Q Q k * -(Var Q' D' m (pw Q D k f) z + gram Q' Q' m * tw Q' D' (m + 1) (pw Q D k f) z ^ 2) - I D k (fun z => -(Var Q' D' m f z + gram Q' Q' m * tw Q' D' (m + 1) f z ^ 2)) z + 0
    have t := (h'.tw q').dec hf
    --> t : Dec c (tw Q' D' (m + 1) f)
    simp only [← neg_one_mul (_ + _ : ℝ)]
    --> ⊢ 0 ≤ gram Q Q k * (-1 * …) - I D k (fun z => -1 * …) z + 0
    rw [h.I.map_smul, h.I.map_add (h'.pred.var q'.pred hf) (t.sq.smul _), h.I.map_smul,
      (h'.tw q').comm (h.pw q) hf]
    --> ⊢ 0 ≤ gram Q Q k * (-1 * (Var Q' D' m (pw Q D k f) z + gram Q' Q' m * pw Q D k (tw Q' D' (m + 1) f) z ^ 2)) - (fun z => -1 * (fun z => I D k (Var Q' D' m f) z + (fun z => gram Q' Q' m * I D k (fun z => tw Q' D' (m + 1) f z ^ 2) z) z) z) z + 0
    linarith [ih h'.pred q'.pred z, mul_le_mul_of_nonneg_left (pw_sq h q t z) q'.pred.gram.le]

/-- A supersolution of the Riccati recursion. -/
def Chain (Q θ : ℕ → ℝ) (lam : ℝ) (m : ℕ) : Prop :=
  ∀ j < m, 0 < Q (j+1) ∧ 0 < θ (j+1) ∧ (j = 0 ∨ Q (j+1) - Q j ≤ Q j - Q (j-1) + 1) ∧
    (2 * Q (j+1) * θ (j+1)) ^ 2 ≤
      (if j = 0 then 1 else θ j / (1 + θ j)) * (4 * Q (j+1) ^ 2 * θ (j+1) - lam)
lemma Chain.pos (h : Chain Q θ lam m) : Pos Q m := fun j hj => (h j hj).1

lemma quad {s a r : ℝ} (hs : 0 < s) (h : a ^ 2 ≤ s * r) (x y : ℝ) :
    0 ≤ s * x ^ 2 + 2 * a * x * y + r * y ^ 2 :=
  nonneg_of_mul_nonneg_right (a := s)
    (by nlinarith [sq_nonneg (s * x + a * y), mul_le_mul_of_nonneg_right h (sq_nonneg y)]) hs

lemma poincare (h : Up c.dirs D m) (h0 : D 0 = 0) (q0 : Q 0 = 0) (ch : Chain Q θ lam m)
    (hf : Smooth c.S c.ℓ f) (z) :
    (Q m - Q (m-1)) * Ib D m (fun z => f z ^ 2) z + lam * Var Q D m f z +
      θ m * gram Q Q m * tw Q D m f z ^ 2 - depth Q m * I D m (fun z => f z ^ 2) z ≤ T D m f z := by
  induction m generalizing z with
  --> h : Up c.dirs D 0;  ch : Chain Q θ lam 0
  --> ⊢ (Q 0 - Q (0 - 1)) * Ib D 0 (fun z => f z ^ 2) z + lam * Var Q D 0 f z + θ 0 * gram Q Q 0 * tw Q D 0 f z ^ 2 - depth Q 0 * I D 0 (fun z => f z ^ 2) z ≤ T D 0 f z
  | zero => simp [Var, I, gram, pw, tw, depth, T]
  | succ m ih =>
    --> ih : Up c.dirs D m → Chain Q θ lam m → ∀ (z : E), (Q m - Q (m - 1)) * Ib D m (fun z => f z ^ 2) z + lam * Var Q D m f z + θ m * gram Q Q m * tw Q D m f z ^ 2 - depth Q m * I D m (fun z => f z ^ 2) z ≤ T D m f z
    --> h : Up c.dirs D (m + 1);  ch : Chain Q θ lam (m + 1)
    --> ⊢ (Q (m + 1) - Q (m + 1 - 1)) * Ib D (m + 1) (fun z => f z ^ 2) z + lam * Var Q D (m + 1) f z + θ (m + 1) * gram Q Q (m + 1) * tw Q D (m + 1) f z ^ 2 - depth Q (m + 1) * I D (m + 1) (fun z => f z ^ 2) z ≤ T D (m + 1) f z
    have q := ch.pos
    --> q : Pos Q (m + 1)
    have o := h.pred.I
    --> o : Op c.dirs (I D m)
    have p := h.pred.pw q.pred
    --> p : Op c.dirs (pw Q D m)
    have d := ((((o.der h.top (hf.d _).sq).smul (Q (m+1) - Q m)).add ((var_der h q hf.l).smul lam)).add
      (((p.der h.top (hf.d _)).sub ((pw_der h q hf.l).smul (2 * Q (m+1)))).sq.smul
        (θ (m+1) * gram Q Q (m+1)))).sub (((o.dec hf.l.sq).der h.top le_rfl).smul (depth Q (m+1)))
    refine d.le h.top (((h.pred.T hf).add (o.dec (hf.p _).sq)).add (h.pred.Ib.dec hf.l.sq))
      (fun z => ?_) z
    have i := ih h.pred (fun j hj => ch j (by omega)) z
    --> i : (Q m - Q (m - 1)) * Ib D m (fun z => f z ^ 2) z + lam * Var Q D m f z + θ m * gram Q Q m * tw Q D m f z ^ 2 - depth Q m * I D m (fun z => f z ^ 2) z ≤ T D m f z
    --> ⊢ (long)
    obtain ⟨-, -, c1, c2⟩ := ch m m.lt_succ_self
    --> c1 : m = 0 ∨ Q (m + 1) - Q m ≤ Q m - Q (m - 1) + 1
    --> c2 : (2 * Q (m + 1) * θ (m + 1)) ^ 2 ≤ (if m = 0 then 1 else θ m / (1 + θ m)) * (4 * Q (m + 1) ^ 2 * θ (m + 1) - lam)
    --> ⊢ (long)
    have e1 : 2 * I D m (fun z => f z * pd (D m) f z) z = -Ib D m (fun z => f z ^ 2) z := by
      cases m with
      --> ih : Up c.dirs D 0 → Chain Q θ lam 0 → ∀ (z : E), (Q 0 - Q (0 - 1)) * Ib D 0 (fun z => f z ^ 2) z + lam * Var Q D 0 f z + θ 0 * gram Q Q 0 * tw Q D 0 f z ^ 2 - depth Q 0 * I D 0 (fun z => f z ^ 2) z ≤ T D 0 f z
      --> h : Up c.dirs D (0 + 1);  ch : Chain Q θ lam (0 + 1);  q : Pos Q (0 + 1);  o : Op c.dirs (I D 0)
      --> p : Op c.dirs (pw Q D 0)
      --> i : (Q 0 - Q (0 - 1)) * Ib D 0 (fun z => f z ^ 2) z + lam * Var Q D 0 f z + θ 0 * gram Q Q 0 * tw Q D 0 f z ^ 2 - depth Q 0 * I D 0 (fun z => f z ^ 2) z ≤ T D 0 f z
      --> c1 : 0 = 0 ∨ Q (0 + 1) - Q 0 ≤ Q 0 - Q (0 - 1) + 1
      --> c2 : (2 * Q (0 + 1) * θ (0 + 1)) ^ 2 ≤ (if 0 = 0 then 1 else θ 0 / (1 + θ 0)) * (4 * Q (0 + 1) ^ 2 * θ (0 + 1) - lam)
      --> ⊢ 2 * I D 0 (fun z => f z * pd (D 0) f z) z = -Ib D 0 (fun z => f z ^ 2) z
      | zero => simp [I, Ib, h0, pd_zero]
      | succ m =>
        --> ih : Up c.dirs D (m + 1) → Chain Q θ lam (m + 1) → ∀ (z : E), (Q (m + 1) - Q (m + 1 - 1)) * Ib D (m + 1) (fun z => f z ^ 2) z + lam * Var Q D (m + 1) f z + θ (m + 1) * gram Q Q (m + 1) * tw Q D (m + 1) f z ^ 2 - depth Q (m + 1) * I D (m + 1) (fun z => f z ^ 2) z ≤ T D (m + 1) f z
        --> h : Up c.dirs D (m + 1 + 1);  ch : Chain Q θ lam (m + 1 + 1);  q : Pos Q (m + 1 + 1)
        --> o : Op c.dirs (I D (m + 1));  p : Op c.dirs (pw Q D (m + 1))
        --> i : (Q (m + 1) - Q (m + 1 - 1)) * Ib D (m + 1) (fun z => f z ^ 2) z + lam * Var Q D (m + 1) f z + θ (m + 1) * gram Q Q (m + 1) * tw Q D (m + 1) f z ^ 2 - depth Q (m + 1) * I D (m + 1) (fun z => f z ^ 2) z ≤ T D (m + 1) f z
        --> c1 : m + 1 = 0 ∨ Q (m + 1 + 1) - Q (m + 1) ≤ Q (m + 1) - Q (m + 1 - 1) + 1
        --> c2 : (2 * Q (m + 1 + 1) * θ (m + 1 + 1)) ^ 2 ≤ (if m + 1 = 0 then 1 else θ (m + 1) / (1 + θ (m + 1))) * (4 * Q (m + 1 + 1) ^ 2 * θ (m + 1 + 1) - lam)
        --> ⊢ 2 * I D (m + 1) (fun z => f z * pd (D (m + 1)) f z) z = -Ib D (m + 1) (fun z => f z ^ 2) z
        have := congrFun ((h.pred.pred.I.der h.pred.top (hf.d _).sq).ftc h.pred.top) z
        --> this : G 0 (D (m + 1)) (I D m fun z => 2 * (f z * pd (D (m + 1)) f z)) z = -1 * I D m (fun z => f z ^ 2) z
        rw [h.pred.pred.I.map_smul, G_smul] at this
        --> this : (fun z => 2 * G 0 (D (m + 1)) (I D m fun z => f z * pd (D (m + 1)) f z) z) z = -1 * I D m (fun z => f z ^ 2) z
        simpa [I, Ib] using this
    have e2 : pw Q D m (pd (D m) f) z = -tw Q D m f z - Q m * pw Q D m f z := by
      cases m with
      --> ih : Up c.dirs D 0 → Chain Q θ lam 0 → ∀ (z : E), (Q 0 - Q (0 - 1)) * Ib D 0 (fun z => f z ^ 2) z + lam * Var Q D 0 f z + θ 0 * gram Q Q 0 * tw Q D 0 f z ^ 2 - depth Q 0 * I D 0 (fun z => f z ^ 2) z ≤ T D 0 f z
      --> h : Up c.dirs D (0 + 1);  ch : Chain Q θ lam (0 + 1);  q : Pos Q (0 + 1);  o : Op c.dirs (I D 0)
      --> p : Op c.dirs (pw Q D 0)
      --> i : (Q 0 - Q (0 - 1)) * Ib D 0 (fun z => f z ^ 2) z + lam * Var Q D 0 f z + θ 0 * gram Q Q 0 * tw Q D 0 f z ^ 2 - depth Q 0 * I D 0 (fun z => f z ^ 2) z ≤ T D 0 f z
      --> c1 : 0 = 0 ∨ Q (0 + 1) - Q 0 ≤ Q 0 - Q (0 - 1) + 1
      --> c2 : (2 * Q (0 + 1) * θ (0 + 1)) ^ 2 ≤ (if 0 = 0 then 1 else θ 0 / (1 + θ 0)) * (4 * Q (0 + 1) ^ 2 * θ (0 + 1) - lam)
      --> e1 : 2 * I D 0 (fun z => f z * pd (D 0) f z) z = -Ib D 0 (fun z => f z ^ 2) z
      --> ⊢ pw Q D 0 (pd (D 0) f) z = -tw Q D 0 f z - Q 0 * pw Q D 0 f z
      | zero => simp [pw, tw, h0, pd_zero, q0]
      | succ m =>
        --> ih : Up c.dirs D (m + 1) → Chain Q θ lam (m + 1) → ∀ (z : E), (Q (m + 1) - Q (m + 1 - 1)) * Ib D (m + 1) (fun z => f z ^ 2) z + lam * Var Q D (m + 1) f z + θ (m + 1) * gram Q Q (m + 1) * tw Q D (m + 1) f z ^ 2 - depth Q (m + 1) * I D (m + 1) (fun z => f z ^ 2) z ≤ T D (m + 1) f z
        --> h : Up c.dirs D (m + 1 + 1);  ch : Chain Q θ lam (m + 1 + 1);  q : Pos Q (m + 1 + 1)
        --> o : Op c.dirs (I D (m + 1));  p : Op c.dirs (pw Q D (m + 1))
        --> i : (Q (m + 1) - Q (m + 1 - 1)) * Ib D (m + 1) (fun z => f z ^ 2) z + lam * Var Q D (m + 1) f z + θ (m + 1) * gram Q Q (m + 1) * tw Q D (m + 1) f z ^ 2 - depth Q (m + 1) * I D (m + 1) (fun z => f z ^ 2) z ≤ T D (m + 1) f z
        --> c1 : m + 1 = 0 ∨ Q (m + 1 + 1) - Q (m + 1) ≤ Q (m + 1) - Q (m + 1 - 1) + 1
        --> c2 : (2 * Q (m + 1 + 1) * θ (m + 1 + 1)) ^ 2 ≤ (if m + 1 = 0 then 1 else θ (m + 1) / (1 + θ (m + 1))) * (4 * Q (m + 1 + 1) ^ 2 * θ (m + 1 + 1) - lam)
        --> e1 : 2 * I D (m + 1) (fun z => f z * pd (D (m + 1)) f z) z = -Ib D (m + 1) (fun z => f z ^ 2) z
        --> ⊢ pw Q D (m + 1) (pd (D (m + 1)) f) z = -tw Q D (m + 1) f z - Q (m + 1) * pw Q D (m + 1) f z
        have := ((p.der h.pred.top (hf.d _)).d z 0).unique ((pw_der h.pred q.pred hf.l).d z 0)
        --> this : pw Q D (m + 1) (pd (D (m + 1)) f) (z + 0 • D (m + 1)) = Q (m + 1) * pw Q D (m + 1) f (z + 0 • D (m + 1)) - pw Q D m f (z + 0 • D (m + 1))
        simp only [zero_smul, add_zero] at this
        --> this : pw Q D (m + 1) (pd (D (m + 1)) f) z = Q (m + 1) * pw Q D (m + 1) f z - pw Q D m f z
        simp only [this, tw]; /-> ⊢ Q (m + 1) * pw Q D (m + 1) f z - pw Q D m f z = -(pw Q D m f z - 2 * Q (m + 1) * pw Q D (m + 1) f z) - Q (m + 1) * pw Q D (m + 1) f z -/ ring
    have e3 : 0 ≤ (Q m - Q (m-1) + 1 - (Q (m+1) - Q m)) * Ib D m (fun z => f z ^ 2) z := by
      cases m with
      --> ih : Up c.dirs D 0 → Chain Q θ lam 0 → ∀ (z : E), (Q 0 - Q (0 - 1)) * Ib D 0 (fun z => f z ^ 2) z + lam * Var Q D 0 f z + θ 0 * gram Q Q 0 * tw Q D 0 f z ^ 2 - depth Q 0 * I D 0 (fun z => f z ^ 2) z ≤ T D 0 f z
      --> h : Up c.dirs D (0 + 1);  ch : Chain Q θ lam (0 + 1);  q : Pos Q (0 + 1);  o : Op c.dirs (I D 0)
      --> p : Op c.dirs (pw Q D 0)
      --> i : (Q 0 - Q (0 - 1)) * Ib D 0 (fun z => f z ^ 2) z + lam * Var Q D 0 f z + θ 0 * gram Q Q 0 * tw Q D 0 f z ^ 2 - depth Q 0 * I D 0 (fun z => f z ^ 2) z ≤ T D 0 f z
      --> c1 : 0 = 0 ∨ Q (0 + 1) - Q 0 ≤ Q 0 - Q (0 - 1) + 1
      --> c2 : (2 * Q (0 + 1) * θ (0 + 1)) ^ 2 ≤ (if 0 = 0 then 1 else θ 0 / (1 + θ 0)) * (4 * Q (0 + 1) ^ 2 * θ (0 + 1) - lam)
      --> e1 : 2 * I D 0 (fun z => f z * pd (D 0) f z) z = -Ib D 0 (fun z => f z ^ 2) z
      --> e2 : pw Q D 0 (pd (D 0) f) z = -tw Q D 0 f z - Q 0 * pw Q D 0 f z
      --> ⊢ 0 ≤ (Q 0 - Q (0 - 1) + 1 - (Q (0 + 1) - Q 0)) * Ib D 0 (fun z => f z ^ 2) z
      | zero => simp [Ib]
      | succ m =>
        --> ih : Up c.dirs D (m + 1) → Chain Q θ lam (m + 1) → ∀ (z : E), (Q (m + 1) - Q (m + 1 - 1)) * Ib D (m + 1) (fun z => f z ^ 2) z + lam * Var Q D (m + 1) f z + θ (m + 1) * gram Q Q (m + 1) * tw Q D (m + 1) f z ^ 2 - depth Q (m + 1) * I D (m + 1) (fun z => f z ^ 2) z ≤ T D (m + 1) f z
        --> h : Up c.dirs D (m + 1 + 1);  ch : Chain Q θ lam (m + 1 + 1);  q : Pos Q (m + 1 + 1)
        --> o : Op c.dirs (I D (m + 1));  p : Op c.dirs (pw Q D (m + 1))
        --> i : (Q (m + 1) - Q (m + 1 - 1)) * Ib D (m + 1) (fun z => f z ^ 2) z + lam * Var Q D (m + 1) f z + θ (m + 1) * gram Q Q (m + 1) * tw Q D (m + 1) f z ^ 2 - depth Q (m + 1) * I D (m + 1) (fun z => f z ^ 2) z ≤ T D (m + 1) f z
        --> c1 : m + 1 = 0 ∨ Q (m + 1 + 1) - Q (m + 1) ≤ Q (m + 1) - Q (m + 1 - 1) + 1
        --> c2 : (2 * Q (m + 1 + 1) * θ (m + 1 + 1)) ^ 2 ≤ (if m + 1 = 0 then 1 else θ (m + 1) / (1 + θ (m + 1))) * (4 * Q (m + 1 + 1) ^ 2 * θ (m + 1 + 1) - lam)
        --> e1 : 2 * I D (m + 1) (fun z => f z * pd (D (m + 1)) f z) z = -Ib D (m + 1) (fun z => f z ^ 2) z
        --> e2 : pw Q D (m + 1) (pd (D (m + 1)) f) z = -tw Q D (m + 1) f z - Q (m + 1) * pw Q D (m + 1) f z
        --> ⊢ 0 ≤ (Q (m + 1) - Q (m + 1 - 1) + 1 - (Q (m + 1 + 1) - Q (m + 1))) * Ib D (m + 1) (fun z => f z ^ 2) z
        exact mul_nonneg (sub_nonneg.2 (c1.resolve_left (by omega))) (I_nonneg (fun _ => sq_nonneg _) z)
    have e4 (Y t : ℝ) : 0 ≤ θ m * tw Q D m f z ^ 2 + (Y + tw Q D m f z) ^ 2 +
        2 * (2 * Q (m+1) * θ (m+1)) * Y * t + (4 * Q (m+1) ^ 2 * θ (m+1) - lam) * t ^ 2 := by
      cases m with
      --> ih : Up c.dirs D 0 → Chain Q θ lam 0 → ∀ (z : E), (Q 0 - Q (0 - 1)) * Ib D 0 (fun z => f z ^ 2) z + lam * Var Q D 0 f z + θ 0 * gram Q Q 0 * tw Q D 0 f z ^ 2 - depth Q 0 * I D 0 (fun z => f z ^ 2) z ≤ T D 0 f z
      --> h : Up c.dirs D (0 + 1);  ch : Chain Q θ lam (0 + 1);  q : Pos Q (0 + 1);  o : Op c.dirs (I D 0)
      --> p : Op c.dirs (pw Q D 0)
      --> i : (Q 0 - Q (0 - 1)) * Ib D 0 (fun z => f z ^ 2) z + lam * Var Q D 0 f z + θ 0 * gram Q Q 0 * tw Q D 0 f z ^ 2 - depth Q 0 * I D 0 (fun z => f z ^ 2) z ≤ T D 0 f z
      --> c1 : 0 = 0 ∨ Q (0 + 1) - Q 0 ≤ Q 0 - Q (0 - 1) + 1
      --> c2 : (2 * Q (0 + 1) * θ (0 + 1)) ^ 2 ≤ (if 0 = 0 then 1 else θ 0 / (1 + θ 0)) * (4 * Q (0 + 1) ^ 2 * θ (0 + 1) - lam)
      --> e1 : 2 * I D 0 (fun z => f z * pd (D 0) f z) z = -Ib D 0 (fun z => f z ^ 2) z
      --> e2 : pw Q D 0 (pd (D 0) f) z = -tw Q D 0 f z - Q 0 * pw Q D 0 f z
      --> e3 : 0 ≤ (Q 0 - Q (0 - 1) + 1 - (Q (0 + 1) - Q 0)) * Ib D 0 (fun z => f z ^ 2) z
      --> ⊢ 0 ≤ θ 0 * tw Q D 0 f z ^ 2 + (Y + tw Q D 0 f z) ^ 2 + 2 * (2 * Q (0 + 1) * θ (0 + 1)) * Y * t + (4 * Q (0 + 1) ^ 2 * θ (0 + 1) - lam) * t ^ 2
      | zero => simpa [tw] using quad one_pos c2 Y t
      | succ m =>
        --> ih : Up c.dirs D (m + 1) → Chain Q θ lam (m + 1) → ∀ (z : E), (Q (m + 1) - Q (m + 1 - 1)) * Ib D (m + 1) (fun z => f z ^ 2) z + lam * Var Q D (m + 1) f z + θ (m + 1) * gram Q Q (m + 1) * tw Q D (m + 1) f z ^ 2 - depth Q (m + 1) * I D (m + 1) (fun z => f z ^ 2) z ≤ T D (m + 1) f z
        --> h : Up c.dirs D (m + 1 + 1);  ch : Chain Q θ lam (m + 1 + 1);  q : Pos Q (m + 1 + 1)
        --> o : Op c.dirs (I D (m + 1));  p : Op c.dirs (pw Q D (m + 1))
        --> i : (Q (m + 1) - Q (m + 1 - 1)) * Ib D (m + 1) (fun z => f z ^ 2) z + lam * Var Q D (m + 1) f z + θ (m + 1) * gram Q Q (m + 1) * tw Q D (m + 1) f z ^ 2 - depth Q (m + 1) * I D (m + 1) (fun z => f z ^ 2) z ≤ T D (m + 1) f z
        --> c1 : m + 1 = 0 ∨ Q (m + 1 + 1) - Q (m + 1) ≤ Q (m + 1) - Q (m + 1 - 1) + 1
        --> c2 : (2 * Q (m + 1 + 1) * θ (m + 1 + 1)) ^ 2 ≤ (if m + 1 = 0 then 1 else θ (m + 1) / (1 + θ (m + 1))) * (4 * Q (m + 1 + 1) ^ 2 * θ (m + 1 + 1) - lam)
        --> e1 : 2 * I D (m + 1) (fun z => f z * pd (D (m + 1)) f z) z = -Ib D (m + 1) (fun z => f z ^ 2) z
        --> e2 : pw Q D (m + 1) (pd (D (m + 1)) f) z = -tw Q D (m + 1) f z - Q (m + 1) * pw Q D (m + 1) f z
        --> e3 : 0 ≤ (Q (m + 1) - Q (m + 1 - 1) + 1 - (Q (m + 1 + 1) - Q (m + 1))) * Ib D (m + 1) (fun z => f z ^ 2) z
        --> ⊢ 0 ≤ θ (m + 1) * tw Q D (m + 1) f z ^ 2 + (Y + tw Q D (m + 1) f z) ^ 2 + 2 * (2 * Q (m + 1 + 1) * θ (m + 1 + 1)) * Y * t + (4 * Q (m + 1 + 1) ^ 2 * θ (m + 1 + 1) - lam) * t ^ 2
        have p := (ch m (by omega)).2.1
        --> p : 0 < θ (m + 1)
        rw [if_neg (by omega)] at c2
        --> c2 : … ≤ θ (m + 1) / (1 + θ (m + 1)) * …
        have := quad (by positivity) c2 Y t
        --> this : 0 ≤ θ (m + 1) / (1 + θ (m + 1)) * Y ^ 2 + 2 * (2 * Q (m + 1 + 1) * θ (m + 1 + 1)) * Y * t + (4 * Q (m + 1 + 1) ^ 2 * θ (m + 1 + 1) - lam) * t ^ 2
        have := quad (s := 1 + θ (m+1)) (a := 1) (r := 1 - θ (m+1) / (1 + θ (m+1))) (by positivity)
          (le_of_eq (by field_simp; ring)) (tw Q D (m+1) f z) Y
        --> this : 0 ≤ (1 + θ (m + 1)) * tw Q D (m + 1) f z ^ 2 + 2 * 1 * tw Q D (m + 1) f z * Y + (1 - θ (m + 1) / (1 + θ (m + 1))) * Y ^ 2
        linarith
    have e5 := pw_sq h.pred q.pred ((hf.p (D (m+1) - D m)).add (hf.l.smul (Q (m+1) - Q m))) z
    --> e5 : gram Q Q m * pw Q D m (fun z => pd (D (m + 1) - D m) f z + (Q (m + 1) - Q m) * f z) z ^ 2 ≤ I D m (fun z => (pd (D (m + 1) - D m) f z + (Q (m + 1) - Q m) * f z) ^ 2) z
    --> ⊢ (long)
    rw [o.expand (hf.p _) hf.l, p.map_add (hf.p _) (hf.l.smul _), p.map_smul] at e5
    --> e5 : gram Q Q m * (fun z => pw Q D m (pd (D (m + 1) - D m) f) z + (fun z => (Q (m + 1) - Q m) * pw Q D m f z) z) z ^ 2 ≤ I D m (fun z => pd (D (m + 1) - D m) f z ^ 2) z + (Q (m + 1) - Q m) * (2 * I D m (fun z => f z * pd (D (m + 1) - D m) f z) z) + (Q (m + 1) - Q m) ^ 2 * I D m (fun z => f z ^ 2) z
    --> ⊢ (long)
    have e6 : I D m (fun z => f z * pd (D (m+1) - D m) f z) z =
        I D m (fun z => f z * pd (D (m+1)) f z) z - I D m (fun z => f z * pd (D m) f z) z := by
      simp only [pd_sub, mul_sub, o.map_sub (hf.l.mul (hf.p _)) (hf.l.mul (hf.p _))]
    have e7 : pw Q D m (pd (D (m+1) - D m) f) z =
        pw Q D m (pd (D (m+1)) f) z - pw Q D m (pd (D m) f) z := by
      rw [pd_sub, p.map_sub (hf.p _) (hf.p _)]
    simp only [e6, e7, e2] at e5
    --> e5 : gram Q Q m * (pw Q D m (pd (D (m + 1)) f) z - (-tw Q D m f z - Q m * pw Q D m f z) + (Q (m + 1) - Q m) * pw Q D m f z) ^ 2 ≤ … + (Q (m + 1) - Q m) * (2 * (I D m (fun z => f z * pd (D (m + 1)) f z) z - I D m (fun z => f z * pd (D m) f z) z)) + …
    --> ⊢ (long)
    have e8 := mul_nonneg q.pred.gram.le (e4 (pw Q D m (pd (D (m+1)) f) z + Q (m+1) * pw Q D m f z)
      (pw Q D m f z - 2 * Q (m+1) * pw Q D (m+1) f z))
    --> e8 : 0 ≤ gram Q Q m * (θ m * tw Q D m f z ^ 2 + (pw Q D m (pd (D (m + 1)) f) z + Q (m + 1) * pw Q D m f z + tw Q D m f z) ^ 2 + 2 * (2 * Q (m + 1) * θ (m + 1)) * (pw Q D m (pd (D (m + 1)) f) z + Q (m + 1) * pw Q D m f z) * (pw Q D m f z - 2 * Q (m + 1) * pw Q D (m + 1) f z) + (4 * Q (m + 1) ^ 2 * θ (m + 1) - lam) * (pw Q D m f z - 2 * Q (m + 1) * pw Q D (m + 1) f z) ^ 2)
    --> ⊢ (long)
    rw [o.map_smul, show depth Q (m+1) = depth Q m + _ from sum_range_succ _ _, gram_succ, tw]
    linear_combination i + e3 + e5 + e8 - (Q (m+1) - Q m) * e1

lemma poincare_half (h : Up c.dirs D k) (q : Pos Q k) (h' : Up c.dirs D' m) (h0 : D' 0 = 0)
    (q0 : Q' 0 = 0) (ch : Chain Q' θ lam m) (hf : Smooth c.S c.ℓ f) (z) :
    (Q' m - Q' (m-1)) * I D k (Ib D' m fun z => f z ^ 2) z + lam * I D k (Var Q' D' m f) z +
      θ m * gram Q' Q' m * (gram Q Q k * pw Q D k (tw Q' D' m f) z ^ 2) -
      depth Q' m * I D k (I D' m fun z => f z ^ 2) z ≤ I D k (T D' m f) z := by
  have t := (h'.tw ch.pos).dec hf.l
  --> t : Dec c (tw Q' D' m f)
  have d1 := (h'.Ib.dec hf.l.sq).smul (Q' m - Q' (m-1))
  --> d1 : Dec c fun z => (Q' m - Q' (m - 1)) * Ib D' m (fun z => f z ^ 2) z
  have d2 := (h'.var ch.pos hf.l).smul lam
  --> d2 : Dec c fun z => lam * Var Q' D' m f z
  have d3 := t.sq.smul (θ m * gram Q' Q' m)
  --> d3 : Dec c fun z => θ m * gram Q' Q' m * tw Q' D' m f z ^ 2
  have d4 := (h'.I.dec hf.l.sq).smul (depth Q' m)
  --> d4 : Dec c fun z => depth Q' m * I D' m (fun z => f z ^ 2) z
  refine le_trans ?_ (h.mono (((d1.add d2).add d3).sub d4) (h'.T hf) (poincare h' h0 q0 ch hf) z)
  --> ⊢ … ≤ I D k (fun z => (Q' m - Q' (m - 1)) * Ib D' m (fun z => f z ^ 2) z + lam * Var Q' D' m f z + θ m * gram Q' Q' m * tw Q' D' m f z ^ 2 - depth Q' m * I D' m (fun z => f z ^ 2) z) z
  rw [h.I.map_sub ((d1.add d2).add d3) d4, h.I.map_add (d1.add d2) d3, h.I.map_add d1 d2]
  --> ⊢ … ≤ (fun z => (fun z => (fun z => I D k (fun z => …) z + I D k (fun z => lam * Var Q' D' m f z) z) z + I D k (fun z => …) z) z - I D k (fun z => …) z) z
  simp only [h.I.map_smul, sub_le_sub_iff_right, add_le_add_iff_left]
  --> ⊢ … ≤ θ m * gram Q' Q' m * I D k (fun z => tw Q' D' m f z ^ 2) z
  cases m with
  --> h' : Up c.dirs D' 0;  ch : Chain Q' θ lam 0;  t : Dec c (tw Q' D' 0 f)
  --> d1 : Dec c fun z => (Q' 0 - Q' (0 - 1)) * Ib D' 0 (fun z => f z ^ 2) z
  --> d2 : Dec c fun z => lam * Var Q' D' 0 f z
  --> d3 : Dec c fun z => θ 0 * gram Q' Q' 0 * tw Q' D' 0 f z ^ 2
  --> d4 : Dec c fun z => depth Q' 0 * I D' 0 (fun z => f z ^ 2) z
  --> ⊢ θ 0 * gram Q' Q' 0 * (gram Q Q k * pw Q D k (tw Q' D' 0 f) z ^ 2) ≤ θ 0 * gram Q' Q' 0 * I D k (fun z => tw Q' D' 0 f z ^ 2) z
  | zero => simp [tw, h.I.map_zero, (h.pw q).map_zero]
  | succ m =>
    --> h' : Up c.dirs D' (m + 1);  ch : Chain Q' θ lam (m + 1);  t : Dec c (tw Q' D' (m + 1) f)
    --> d1 : Dec c fun z => (Q' (m + 1) - Q' (m + 1 - 1)) * Ib D' (m + 1) (fun z => f z ^ 2) z
    --> d2 : Dec c fun z => lam * Var Q' D' (m + 1) f z
    --> d3 : Dec c fun z => θ (m + 1) * gram Q' Q' (m + 1) * tw Q' D' (m + 1) f z ^ 2
    --> d4 : Dec c fun z => depth Q' (m + 1) * I D' (m + 1) (fun z => f z ^ 2) z
    --> ⊢ θ (m + 1) * gram Q' Q' (m + 1) * (gram Q Q k * pw Q D k (tw Q' D' (m + 1) f) z ^ 2) ≤ θ (m + 1) * gram Q' Q' (m + 1) * I D k (fun z => tw Q' D' (m + 1) f z ^ 2) z
    exact mul_le_mul_of_nonneg_left (pw_sq h q t z) (mul_pos (ch m (by omega)).2.1 ch.pos.gram).le

lemma var_both (h : Up c.dirs D k) (q : Pos Q k) (h' : Up c.dirs D' m) (q' : Pos Q' m)
    (hf : Dec c f) (z) :
    I D k (I D' m fun z => f z ^ 2) z - gram Q Q k * gram Q' Q' m * pw Q D k (pw Q' D' m f) z ^ 2 ≤
      I D k (Var Q' D' m f) z + I D' m (Var Q D k f) z := by
  have a := var_across h q h' q' hf z
  --> a : gram Q Q k * Var Q' D' m (pw Q D k f) z ≤ I D k (Var Q' D' m f) z
  rw [Var, (h'.pw q').comm (h.pw q) hf] at a
  --> a : gram Q Q k * (I D' m (fun z => pw Q D k f z ^ 2) z - gram Q' Q' m * pw Q D k (pw Q' D' m f) z ^ 2) ≤ I D k (Var Q' D' m f) z
  have e : I D' m (Var Q D k f) = _ := h'.I.map_sub (h.I.dec hf.sq) (((h.pw q).dec hf).sq.smul _)
  --> e : I D' m (Var Q D k f) = fun z => I D' m (I D k fun z => f z ^ 2) z - I D' m (fun z => gram Q Q k * pw Q D k f z ^ 2) z
  rw [e, h'.I.map_smul, h'.I.comm h.I hf.sq]
  --> ⊢ … ≤ I D k (Var Q' D' m f) z + (fun z => I D k (I D' m fun z => f z ^ 2) z - (fun z => gram Q Q k * I D' m (fun z => pw Q D k f z ^ 2) z) z) z
  linarith

end Atom
end

/-! ## The whole line: sectors with `k` particles on the left and `N - k` on the right -/
noncomputable section
namespace Atom
open Finset Modes

abbrev Sp (N : ℕ) := Fin N → ℝ
def DL (N j : ℕ) : Sp N := fun i => if i.val < j then -1 else 0
def DR (N j : ℕ) : Sp N := fun i => if N ≤ i.val + j then 1 else 0
def XL (N k i : ℕ) : Sp N →L[ℝ] ℝ :=
  if h : i < k ∧ i < N then -ContinuousLinearMap.proj ⟨i, h.2⟩ else 0
def XR (N m i : ℕ) : Sp N →L[ℝ] ℝ :=
  if h : i < m ∧ i < N then ContinuousLinearMap.proj ⟨N - 1 - i, by omega⟩ else 0

variable {N k m : ℕ} (b : Modes)

lemma DL_zero : DL N 0 = 0 := by ext; /-> x✝ : Fin N  ⊢ DL N 0 x✝ = 0 x✝ -/ simp [DL]
lemma DR_zero : DR N 0 = 0 := by ext; /-> x✝ : Fin N  ⊢ DR N 0 x✝ = 0 x✝ -/ simp [DR]
lemma XL_top : XL N k k = 0 := by simp [XL]
lemma XR_top : XR N k k = 0 := by simp [XR]
lemma coordsL (h : k + m = N) : Coords (DL N) k (XL N k) (XR N m) := by
  constructor <;> intro j hj i <;> simp only [XL, XR] <;> split_ifs <;> simp [DL, *] <;> omega
lemma coordsR (h : k + m = N) : Coords (DR N) m (XR N m) (XL N k) := by
  constructor <;> intro j hj i <;> simp only [XL, XR] <;> split_ifs <;> simp [DR] <;> omega

def cone (N k m : ℕ) : Cone (Sp N) where
  S := {y | (∀ i, XL N k (i+1) y ≤ XL N k i y) ∧ ∀ i, XR N m (i+1) y ≤ XR N m i y}
  ℓ := b.ε • (XL N k 0 + XR N m 0)
  zero := by simp
  add y hy v hv t ht := by
    --> ⊢ y + t • v ∈ {y | (∀ (i : ℕ), (XL N k (i + 1)) y ≤ (XL N k i) y) ∧ ∀ (i : ℕ), (XR N m (i + 1)) y ≤ (XR N m i) y}
    constructor <;> intro i <;> simp only [map_add, map_smul, smul_eq_mul]
    --> i : ℕ  ⊢ (XL N k (i + 1)) y + t * (XL N k (i + 1)) v ≤ (XL N k i) y + t * (XL N k i) v
    · exact add_le_add (hy.1 i) (mul_le_mul_of_nonneg_left (hv.1 i) ht)
    --> i : ℕ  ⊢ (XR N m (i + 1)) y + t * (XR N m (i + 1)) v ≤ (XR N m i) y + t * (XR N m i) v
    · exact add_le_add (hy.2 i) (mul_le_mul_of_nonneg_left (hv.2 i) ht)
  nonneg y hy := by
    --> ⊢ 0 ≤ (b.ε • (XL N k 0 + XR N m 0)) y
    have h1 := antitone_nat_of_succ_le (f := (XL N k · y)) hy.1 k.zero_le
    --> h1 : (fun x => (XL N k x) y) k ≤ (fun x => (XL N k x) y) 0
    have h2 := antitone_nat_of_succ_le (f := (XR N m · y)) hy.2 m.zero_le
    --> h2 : (fun x => (XR N m x) y) m ≤ (fun x => (XR N m x) y) 0
    simp only [XL_top, XR_top] at h1 h2
    --> h1 : 0 y ≤ (XL N k 0) y;  h2 : 0 y ≤ (XR N m 0) y
    exact mul_nonneg b.pos.le (add_nonneg h1 h2)

lemma upL (h : k + m = N) : Up (cone b N k m).dirs (DL N) k := fun j hj => by
  --> ⊢ DL N (j + 1) ∈ (cone b N k m).dirs
  simp [Cone.dirs, cone, (coordsL h).own _ hj, (coordsL h).other _ hj, b.pos]
  --> ⊢ ∀ (i : ℕ), (if i < j then 1 else 0) ≤ if i ≤ j then 1 else 0
  intro i; /-> i : ℕ -/ split_ifs <;> first | omega | simp
lemma upR (h : k + m = N) : Up (cone b N k m).dirs (DR N) m := fun j hj => by
  --> ⊢ DR N (j + 1) ∈ (cone b N k m).dirs
  simp [Cone.dirs, cone, (coordsR h).own _ hj, (coordsR h).other _ hj, b.pos]
  --> ⊢ ∀ (i : ℕ), (if i < j then 1 else 0) ≤ if i ≤ j then 1 else 0
  intro i; split_ifs <;> first | omega | simp

/-- A function for each sector, which agree where the sectors meet. -/
structure Adm (χ : ℕ → Sp N → ℝ) : Prop where
  smooth : ∀ {k m}, k + m = N → Smooth (cone b N k m).S (cone b N k m).ℓ (χ k)
  meet : ∀ (k : Fin N) z, z k = 0 → χ (k+1) z = χ k z

def II (k m : ℕ) (f : Sp N → ℝ) : ℝ := I (DL N) k (I (DR N) m f) 0
def Face (k m : ℕ) (f : Sp N → ℝ) : ℝ :=
  I (DL N) k (Fc (DR N) m f) 0 + I (DR N) m (Fc (DL N) k f) 0
def Mf (χ : ℕ → Sp N → ℝ) : ℝ := ∑ k ∈ range (N+1), II k (N-k) fun z => χ k z ^ 2
def Bf (χ : ℕ → Sp N → ℝ) : ℝ := ∑ k ∈ range N, II k (N-(k+1)) fun z => χ k z ^ 2
def Tf (χ : ℕ → Sp N → ℝ) : ℝ := ∑ k ∈ range (N+1),
  (I (DL N) k (T (DR N) (N-k) (χ k)) 0 + I (DR N) (N-k) (T (DL N) k (χ k)) 0)
/-- The form of `2 H + e`. -/
def Hf (Z e : ℝ) (χ : ℕ → Sp N → ℝ) : ℝ := Tf χ - 2 * Z * Bf χ + e * Mf χ

lemma split (h : k ∈ range (N+1)) : k + (N - k) = N := by rw [mem_range] at h; /-> h : k < N + 1 -/ omega

variable {b} {χ u : ℕ → Sp N → ℝ}

lemma Adm.Tf_eq (a : Adm b χ) : Tf χ = ∑ k ∈ range (N+1),
    (∑ i, II k (N-k) (fun z => pd (Pi.single i 1) (χ k) z ^ 2) + Face k (N-k) fun z => χ k z ^ 2) := by
  refine sum_congr rfl fun k hk => ?_
  --> k : ℕ;  hk : k ∈ range (N + 1)
  --> ⊢ I (DL N) k (T (DR N) (N - k) (χ k)) 0 + I (DR N) (N - k) (T (DL N) k (χ k)) 0 = … + Face k (N - k) fun z => χ k z ^ 2
  have h := split hk
  --> h : k + (N - k) = N
  generalize N - k = m at *
  --> m : ℕ;  h : k + m = N
  --> ⊢ I (DL N) k (T (DR N) m (χ k)) 0 + I (DR N) m (T (DL N) k (χ k)) 0 = (∑ i, II k m …) + Face k m fun z => χ k z ^ 2
  have s := a.smooth h
  --> s : Smooth (cone b N k m).S (⇑(cone b N k m).ℓ) (χ k)
  have l := upL b h
  --> l : Up (cone b N k m).dirs (DL N) k
  have r := upR b h
  --> r : Up (cone b N k m).dirs (DR N) m
  rw [T_eq l s, T_eq r s, l.I.map_add (.sum fun _ _ => r.I.dec (s.p _).sq) (r.Fc.dec s.l.sq),
    r.I.map_add (.sum fun _ _ => l.I.dec (s.p _).sq) (l.Fc.dec s.l.sq),
    l.I.map_sum fun _ _ => r.I.dec (s.p _).sq, r.I.map_sum fun _ _ => l.I.dec (s.p _).sq]
  --> ⊢ (fun z => (fun z => ∑ i ∈ range m, I (DL N) k (I (DR N) m fun z => pd (DR N (i + 1) - DR N i) (χ k) z ^ 2) z) z + I (DL N) k (Fc (DR N) m fun z => χ k z ^ 2) z) 0 + (fun z => (fun z => ∑ i ∈ range k, I (DR N) m (I (DL N) k fun z => pd (DL N (i + 1) - DL N i) (χ k) z ^ 2) z) z + I (DR N) m (Fc (DL N) k fun z => χ k z ^ 2) z) 0 = …
  simp only [r.I.comm l.I (s.p _).sq]
  --> ⊢ ∑ i ∈ range m, I (DL N) k … 0 + I (DL N) k (Fc (DR N) m fun z => χ k z ^ 2) 0 + (∑ x ∈ range k, I (DL N) k (I (DR N) m fun z => pd (DL N (x + 1) - DL N x) (χ k) z ^ 2) 0 + I (DR N) m (Fc (DL N) k fun z => χ k z ^ 2) 0) = …
  rw [add_add_add_comm, Face]; congr 1
  --> ⊢ ∑ i ∈ range m, I (DL N) k (I (DR N) m fun z => pd (DR N (i + 1) - DR N i) (χ k) z ^ 2) 0 + ∑ x ∈ range k, I (DL N) k (I (DR N) m fun z => pd (DL N (x + 1) - DL N x) (χ k) z ^ 2) 0 = ∑ i, II k m fun z => pd (Pi.single i 1) (χ k) z ^ 2
  subst h
  --> χ : ℕ → Sp (k + m) → ℝ;  hk : k ∈ range (k + m + 1)
  --> s : Smooth (cone b (k + m) k m).S (⇑(cone b (k + m) k m).ℓ) (χ k)
  --> l : Up (cone b (k + m) k m).dirs (DL (k + m)) k;  r : Up (cone b (k + m) k m).dirs (DR (k + m)) m
  --> ⊢ ∑ i ∈ range m, I (DL (k + m)) k (I (DR (k + m)) m fun z => pd (DR (k + m) (i + 1) - DR (k + m) i) (χ k) z ^ 2) 0 + ∑ x ∈ range k, I (DL (k + m)) k (I (DR (k + m)) m fun z => pd (DL (k + m) (x + 1) - DL (k + m) x) (χ k) z ^ 2) 0 = …
  rw [Fin.sum_univ_add, add_comm (∑ _ ∈ range m, _), ← sum_range_reflect _ m, sum_range, sum_range]
  --> ⊢ ∑ i, I (DL (k + m)) k (I (DR (k + m)) m fun z => pd (DL (k + m) (↑i + 1) - DL (k + m) ↑i) (χ k) z ^ 2) 0 + ∑ i, I (DL (k + m)) k (I (DR (k + m)) m fun z => pd (DR (k + m) (m - 1 - ↑i + 1) - DR (k + m) (m - 1 - ↑i)) (χ k) z ^ 2) 0 = (∑ i, II k m fun z => pd (Pi.single (Fin.castAdd m i) 1) (χ k) z ^ 2) + ∑ i, II k m fun z => pd (Pi.single (Fin.natAdd k i) 1) (χ k) z ^ 2
  congr 1 <;> refine sum_congr rfl fun i _ => ?_
  --> i : Fin k;  x✝ : i ∈ univ
  --> ⊢ I (DL (k + m)) k (I (DR (k + m)) m fun z => pd (DL (k + m) (↑i + 1) - DL (k + m) ↑i) (χ k) z ^ 2) 0 = II k m fun z => pd (Pi.single (Fin.castAdd m i) 1) (χ k) z ^ 2
  · have : DL (k+m) (i+1) - DL (k+m) i = -Pi.single (Fin.castAdd m i) 1 := by
      ext j; simp [DL, Pi.single_apply, Fin.ext_iff]; /-> j : Fin (k + m)  ⊢ ((if ↑j ≤ ↑i then -1 else 0) - if ↑j < ↑i then -1 else 0) = -if ↑j = ↑i then 1 else 0 -/ split_ifs <;> first | omega | simp
    simp [this, pd, II]
  --> i : Fin m;  x✝ : i ∈ univ
  --> ⊢ I (DL (k + m)) k (I (DR (k + m)) m fun z => pd (DR (k + m) (m - 1 - ↑i + 1) - DR (k + m) (m - 1 - ↑i)) (χ k) z ^ 2) 0 = II k m fun z => pd (Pi.single (Fin.natAdd k i) 1) (χ k) z ^ 2
  · have : DR (k+m) (m-1-i+1) - DR (k+m) (m-1-i) = Pi.single (Fin.natAdd k i) 1 := by
      ext j; simp [DR, Pi.single_apply, Fin.ext_iff]; /-> j : Fin (k + m)  ⊢ ((if k + m ≤ ↑j + (m - 1 - ↑i + 1) then 1 else 0) - if k + m ≤ ↑j + (m - 1 - ↑i) then 1 else 0) = if ↑j = k + ↑i then 1 else 0 -/ split_ifs <;> first | omega | simp
    rw [this, II]

lemma Adm.add (a : Adm b χ) (a' : Adm b u) (t : ℝ) : Adm b fun k z => χ k z + t * u k z :=
  ⟨fun h => (a.smooth h).add ((a'.smooth h).smul t), fun k z h => by
    --> ⊢ χ (↑k + 1) z + t * u (↑k + 1) z = χ (↑k) z + t * u (↑k) z
    simp only [a.meet k z h, a'.meet k z h]⟩

/-- A quadratic polynomial with leading coefficient `a`. -/
def Quad (f : ℝ → ℝ) (a : ℝ) : Prop := ∃ p q, ∀ t, f t = p + t * q + t ^ 2 * a
lemma Quad.add {f g a a'} (h : Quad f a) (k : Quad g a') : Quad (fun t => f t + g t) (a + a') := by
  obtain ⟨p, q, h⟩ := h; obtain ⟨p', q', k⟩ := k
  --> p q : ℝ;  h : ∀ (t : ℝ), f t = p + t * q + t ^ 2 * a;  p' q' : ℝ
  --> k : ∀ (t : ℝ), g t = p' + t * q' + t ^ 2 * a'
  exact ⟨p + p', q + q', fun t => by simp only [h, k]; /-> t : ℝ  ⊢ p + t * q + t ^ 2 * a + (p' + t * q' + t ^ 2 * a') = p + p' + t * (q + q') + t ^ 2 * (a + a') -/ ring⟩
lemma Quad.sum {ι : Type} {s : Finset ι} {f : ι → ℝ → ℝ} {a : ι → ℝ} (h : ∀ i ∈ s, Quad (f i) (a i)) :
    Quad (fun t => ∑ i ∈ s, f i t) (∑ i ∈ s, a i) := by
  choose! p q h using h
  --> p q : ι → ℝ;  h : ∀ i ∈ s, ∀ (t : ℝ), f i t = p i + t * q i + t ^ 2 * a i
  exact ⟨∑ i ∈ s, p i, ∑ i ∈ s, q i, fun t => by
    --> t : ℝ  ⊢ (fun t => ∑ i ∈ s, f i t) t = ∑ i ∈ s, p i + t * ∑ i ∈ s, q i + t ^ 2 * ∑ i ∈ s, a i
    simp only [mul_sum, ← sum_add_distrib]; /-> ⊢ ∑ i ∈ s, f i t = ∑ x ∈ s, (p x + t * q x + t ^ 2 * a x) -/ exact sum_congr rfl fun i hi => h i hi t⟩
lemma Quad.const {f g a} (h : Quad f a) (k : Quad g a) (e : ∀ t, g t ≤ f t) (t) :
    f t - g t = f 0 - g 0 := by
  obtain ⟨p, q, h⟩ := h; obtain ⟨p', q', k⟩ := k
  --> p q : ℝ;  h : ∀ (t : ℝ), f t = p + t * q + t ^ 2 * a;  p' q' : ℝ
  --> k : ∀ (t : ℝ), g t = p' + t * q' + t ^ 2 * a
  simp only [h, k] at e ⊢
  --> e : ∀ (t : ℝ), p' + t * q' + t ^ 2 * a ≤ p + t * q + t ^ 2 * a
  --> ⊢ p + t * q + t ^ 2 * a - (p' + t * q' + t ^ 2 * a) = p + 0 * q + 0 ^ 2 * a - (p' + 0 * q' + 0 ^ 2 * a)
  have := discrim_le_zero (a := 0) (b := q - q') (c := p - p') fun t => by linarith [e t]
  --> this : discrim 0 (q - q') (p - p') ≤ 0
  have : q - q' = 0 := by simpa [discrim] using this
  linear_combination t * this
lemma Op.quad {c : Cone (Sp N)} {A f g} (h : Op c.dirs A) (hf : Dec c f) (hg : Dec c g) :
    Quad (fun t => A (fun z => (f z + t * g z) ^ 2) 0) (A (fun z => g z ^ 2) 0) :=
  ⟨_, _, fun t => h.expand hf hg t 0⟩

lemma Adm.quadM (a : Adm b χ) (a' : Adm b u) : Quad (fun t => Mf fun k z => χ k z + t * u k z) (Mf u) :=
  .sum fun k hk => have h := split hk
    ((upL b h).I.comp (upR b h).I).quad (a.smooth h).l (a'.smooth h).l
lemma Adm.quadB (a : Adm b χ) (a' : Adm b u) : Quad (fun t => Bf fun k z => χ k z + t * u k z) (Bf u) :=
  .sum fun k hk => have h : k + (N - (k+1) + 1) = N := by rw [mem_range] at hk; /-> hk : k < N -/ omega
    ((upL b h).I.comp (upR b h).pred.I).quad (a.smooth h).l (a'.smooth h).l
lemma Adm.quadT (a : Adm b χ) (a' : Adm b u) : Quad (fun t => Tf fun k z => χ k z + t * u k z) (Tf u) := by
  simp only [(a.add a' _).Tf_eq, a'.Tf_eq]
  --> ⊢ Quad (fun t => ∑ k ∈ range (N + 1), ((∑ i, II k (N - k) fun z => pd (Pi.single i 1) (fun z => χ k z + t * u k z) z ^ 2) + Face k (N - k) fun z => (χ k z + t * u k z) ^ 2)) (∑ k ∈ range (N + 1), ((∑ i, II k (N - k) fun z => pd (Pi.single i 1) (u k) z ^ 2) + Face k (N - k) fun z => u k z ^ 2))
  refine .sum fun k hk => ?_
  --> k : ℕ;  hk : k ∈ range (N + 1)  ⊢ Quad (fun t => … + …) …
  have h := split hk
  --> h : k + (N - k) = N
  have s := a.smooth h
  --> s : Smooth (cone b N k (N - k)).S (⇑(cone b N k (N - k)).ℓ) (χ k)
  have s' := a'.smooth h
  --> s' : Smooth (cone b N k (N - k)).S (⇑(cone b N k (N - k)).ℓ) (u k)
  refine .add (.sum fun i _ => ?_) (.add (((upL b h).I.comp (upR b h).Fc).quad s.l s'.l)
    (((upR b h).I.comp (upL b h).Fc).quad s.l s'.l))
  --> i : Fin N;  x✝ : i ∈ univ  ⊢ Quad (fun t => …) (II k (N - k) …)
  simp only [pd_add s.1 (s'.smul _).1, pd_mul contDiff_const s'.1, pd_const, zero_mul, zero_add]
  --> ⊢ Quad (fun t => II k (N - k) fun z => (pd (Pi.single i 1) (χ k) z + t * pd (Pi.single i 1) (u k) z) ^ 2) …
  exact ((upL b h).I.comp (upR b h).I).quad (s.p _) (s'.p _)

def plane (N k : ℕ) : Set (Sp N) := {z | ∀ i : Fin N, i.val = k → z i = 0}
lemma planeL : Up (plane N k) (DL N) k := fun j hj i hi => if_neg (by omega)
lemma planeR (h : k + m < N) : Up (plane N k) (DR N) m := fun j hj i hi => if_neg (by omega)
lemma Adm.face (a : Adm b χ) (h : k < N) {A} (o : Op (plane N k) A) (F : ℝ → ℝ) :
    A (fun z => F (χ (k+1) z)) 0 = A (fun z => F (χ k z)) 0 :=
  o.congr (Y := plane N k) (fun z hz v hv t i hi => by simp [hz i hi, hv i hi])
    (fun z hz => congrArg F (a.meet ⟨k, h⟩ z (hz _ rfl))) 0 fun _ _ => rfl

/-! ### The gap -/
def norm2 (N : ℕ) (Q : ℕ → ℕ → ℝ) (k : ℕ) : ℝ := gram (Q k) (Q k) k * gram (Q (N-k)) (Q (N-k)) (N-k)
def overlap (Q : ℕ → ℕ → ℝ) (χ : ℕ → Sp N → ℝ) (k : ℕ) : ℝ :=
  pw (Q k) (DL N) k (pw (Q (N-k)) (DR N) (N-k) (χ k)) 0

/-- A certificate that `2 H + e ≥ 0`, if the overlap in sector `k0` vanishes. -/
structure Gap (N k0 : ℕ) (Z e : ℝ) (Q θ : ℕ → ℕ → ℝ) (lam X Y : ℕ → ℝ) : Prop where
  ends : X N = 0 ∧ Y 0 = 0
  sector : ∀ k < N + 1, Q k 0 = 0 ∧ 0 ≤ lam k ∧ lam (N-k) = lam k ∧ Chain (Q k) (θ k) (lam k) k ∧
    depth (Q k) k + depth (Q (N-k)) (N-k) - e ≤ lam k ∧
    (k = k0 ∨ depth (Q k) k + depth (Q (N-k)) (N-k) - e ≤ X k + Y k)
  wall : ∀ k m, k + m + 1 = N →
    let ε := Q (m+1) (m+1) - Q (m+1) m + (Q (k+1) (k+1) - Q (k+1) k) - 2 * Z
    0 ≤ ε ∧ ∀ b b' c c' : ℝ, ∃ x y : ℝ, 0 ≤
      norm2 N Q k * (θ (m+1) (m+1) * (b - 2 * Q (m+1) (m+1) * c) ^ 2 - X k * c ^ 2) +
      norm2 N Q (k+1) * (θ (k+1) (k+1) * (b' - 2 * Q (k+1) (k+1) * c') ^ 2 - Y (k+1) * c' ^ 2) +
      ε * (2 * (x * b + y * b') - (x ^ 2 / (gram (Q (m+1)) (Q (m+1)) m * gram (Q k) (Q k) k) +
        2 * x * y / (gram (Q (m+1)) (Q m) m * gram (Q k) (Q (k+1)) k) +
        y ^ 2 / (gram (Q m) (Q m) m * gram (Q (k+1)) (Q (k+1)) k)))

theorem Gap.nonneg {k0 Z e Q θ lam X Y} (g : Gap N k0 Z e Q θ lam X Y) (a : Adm b χ)
    (h0 : k0 ≤ N → overlap Q χ k0 = 0) : 0 ≤ Hf Z e χ := by
  let R k m := (Q m m - Q m (m-1)) * I (DL N) k (Ib (DR N) m fun z => χ k z ^ 2) 0 +
    norm2 N Q k * (θ m m * pw (Q k) (DL N) k (tw (Q m) (DR N) m (χ k)) 0 ^ 2 - X k * overlap Q χ k ^ 2)
  let L k m := (Q k k - Q k (k-1)) * I (DR N) m (Ib (DL N) k fun z => χ k z ^ 2) 0 +
    norm2 N Q k * (θ k k * pw (Q m) (DR N) m (tw (Q k) (DL N) k (χ k)) 0 ^ 2 - Y k * overlap Q χ k ^ 2)
  have s1 : ∑ k ∈ range (N+1), (R k (N-k) + L k (N-k)) ≤ Tf χ + e * Mf χ := by
    rw [Tf, Mf, mul_sum, ← sum_add_distrib]
    --> ⊢ … ≤ ∑ x ∈ range (N + 1), (I (DL N) x (T (DR N) (N - x) (χ x)) 0 + I (DR N) (N - x) (T (DL N) x (χ x)) 0 + e * II x (N - x) fun z => χ x z ^ 2)
    refine sum_le_sum fun k hk => ?_
    --> k : ℕ;  hk : k ∈ range (N + 1)
    --> ⊢ R k (N - k) + L k (N - k) ≤ I (DL N) k (T (DR N) (N - k) (χ k)) 0 + I (DR N) (N - k) (T (DL N) k (χ k)) 0 + e * II k (N - k) fun z => χ k z ^ 2
    have h := split hk
    --> h : k + (N - k) = N
    obtain ⟨q0, l0, le, ch, c1, c2⟩ := g.sector k (mem_range.1 hk)
    --> q0 : Q k 0 = 0;  l0 : 0 ≤ lam k;  le : lam (N - k) = lam k;  ch : Chain (Q k) (θ k) (lam k) k
    --> c1 : depth (Q k) k + depth (Q (N - k)) (N - k) - e ≤ lam k
    --> c2 : k = k0 ∨ depth (Q k) k + depth (Q (N - k)) (N - k) - e ≤ X k + Y k
    obtain ⟨q0', -, -, ch', -⟩ := g.sector (N-k) (by omega)
    --> q0' : Q (N - k) 0 = 0;  ch' : Chain (Q (N - k)) (θ (N - k)) (lam (N - k)) (N - k)
    rw [le] at ch'
    --> ch' : Chain (Q (N - k)) (θ (N - k)) (lam k) (N - k)
    have s := a.smooth h
    --> s : Smooth (cone b N k (N - k)).S (⇑(cone b N k (N - k)).ℓ) (χ k)
    have l := upL b h
    --> l : Up (cone b N k (N - k)).dirs (DL N) k
    have r := upR b h
    --> r : Up (cone b N k (N - k)).dirs (DR N) (N - k)
    have i1 := poincare_half l ch.pos r DR_zero q0' ch' s 0
    have i2 := poincare_half r ch'.pos l DL_zero q0 ch s 0
    --> i2 : (Q k k - Q k (k - 1)) * I (DR N) (N - k) (Ib (DL N) k fun z => χ k z ^ 2) 0 + lam k * I (DR N) (N - k) (Var (Q k) (DL N) k (χ k)) 0 + θ k k * gram (Q k) (Q k) k * (gram (Q (N - k)) (Q (N - k)) (N - k) * pw (Q (N - k)) (DR N) (N - k) (tw (Q k) (DL N) k (χ k)) 0 ^ 2) - depth (Q k) k * I (DR N) (N - k) (I (DL N) k fun z => χ k z ^ 2) 0 ≤ I (DR N) (N - k) (T (DL N) k (χ k)) 0
    rw [r.I.comm l.I s.l.sq] at i2
    --> i2 : … - depth (Q k) k * I (DL N) k (I (DR N) (N - k) fun z => χ k z ^ 2) 0 ≤ …
    have i3 := mul_le_mul_of_nonneg_left (var_both l ch.pos r ch'.pos s.l 0) l0
    --> i3 : lam k * (I (DL N) k (I (DR N) (N - k) fun z => χ k z ^ 2) 0 - gram (Q k) (Q k) k * gram (Q (N - k)) (Q (N - k)) (N - k) * pw (Q k) (DL N) k (pw (Q (N - k)) (DR N) (N - k) (χ k)) 0 ^ 2) ≤ lam k * (I (DL N) k (Var (Q (N - k)) (DR N) (N - k) (χ k)) 0 + I (DR N) (N - k) (Var (Q k) (DL N) k (χ k)) 0)
    have d := (r.pw ch'.pos).dec s.l
    --> d : Dec (cone b N k (N - k)) (pw (Q (N - k)) (DR N) (N - k) (χ k))
    have i4 := l.mono (d.sq.smul _) (r.I.dec s.l.sq) (pw_sq r ch'.pos s.l) 0
    --> i4 : I (DL N) k (fun z => gram (Q (N - k)) (Q (N - k)) (N - k) * pw (Q (N - k)) (DR N) (N - k) (χ k) z ^ 2) 0 ≤ I (DL N) k (I (DR N) (N - k) fun z => χ k z ^ 2) 0
    rw [l.I.map_smul] at i4
    --> i4 : (fun z => … * I (DL N) k (fun z => …) z) 0 ≤ …
    have i5 := mul_nonneg (sub_nonneg.2 c1) (sub_nonneg.2
      ((mul_le_mul_of_nonneg_left (pw_sq l ch.pos d 0) ch'.pos.gram.le).trans i4))
    --> i5 : 0 ≤ (lam k - (depth (Q k) k + depth (Q (N - k)) (N - k) - e)) * (I (DL N) k (I (DR N) (N - k) fun z => χ k z ^ 2) 0 - gram (Q (N - k)) (Q (N - k)) (N - k) * (gram (Q k) (Q k) k * pw (Q k) (DL N) k (pw (Q (N - k)) (DR N) (N - k) (χ k)) 0 ^ 2))
    have i6 : (depth (Q k) k + depth (Q (N-k)) (N-k) - e) * (norm2 N Q k * overlap Q χ k ^ 2) ≤
        (X k + Y k) * (norm2 N Q k * overlap Q χ k ^ 2) := by
      rcases c2 with rfl | c2
      --> g : Gap N k Z e Q θ lam X Y;  h0 : k ≤ N → overlap Q χ k = 0
      · simp [h0 (by omega)]
      --> c2 : depth (Q k) k + depth (Q (N - k)) (N - k) - e ≤ X k + Y k
      · exact mul_le_mul_of_nonneg_right c2 (mul_nonneg (mul_pos ch.pos.gram ch'.pos.gram).le (sq_nonneg _))
    simp only [R, L, norm2, overlap, II] at i6 ⊢
    --> i6 : … * (gram (Q k) (Q k) k * gram (Q (N - k)) (Q (N - k)) (N - k) * pw (Q k) (DL N) k (pw (Q (N - k)) (DR N) (N - k) (χ k)) 0 ^ 2) ≤ (X k + Y k) * (gram (Q k) (Q k) k * gram (Q (N - k)) (Q (N - k)) (N - k) * pw (Q k) (DL N) k (pw (Q (N - k)) (DR N) (N - k) (χ k)) 0 ^ 2)
    --> ⊢ (long)
    linear_combination i1 + i2 + i3 + i5 + i6
  rw [sum_add_distrib, sum_range_succ, sum_range_succ'] at s1
  --> s1 : ∑ x ∈ range N, R x (N - x) + R N (N - N) + (∑ k ∈ range N, L (k + 1) (N - (k + 1)) + L 0 (N - 0)) ≤ Tf χ + e * Mf χ
  have s2 : R N (N-N) = 0 := by
    have l := upL b N.add_zero
    --> l : Up (cone b N N 0).dirs (DL N) N
    simp [R, tw, g.ends.1, (l.pw (g.sector N (by omega)).2.2.2.1.pos).map_zero]
  have s3 : L 0 (N-0) = 0 := by
    have l := upR b N.zero_add
    --> l : Up (cone b N 0 N).dirs (DR N) N
    simp [L, tw, g.ends.2, (l.pw (g.sector N (by omega)).2.2.2.1.pos).map_zero]
  suffices 2 * Z * Bf χ ≤ ∑ k ∈ range N, R k (N-k) + ∑ k ∈ range N, L (k+1) (N-(k+1)) by
    --> this : 2 * Z * Bf χ ≤ ∑ k ∈ range N, R k (N - k) + ∑ k ∈ range N, L (k + 1) (N - (k + 1))
    rw [Hf]; /-> ⊢ 0 ≤ Tf χ - 2 * Z * Bf χ + e * Mf χ -/ linarith
  rw [Bf, mul_sum, ← sum_add_distrib]
  --> ⊢ (∑ i ∈ range N, 2 * Z * II i (N - (i + 1)) fun z => χ i z ^ 2) ≤ ∑ x ∈ range N, (R x (N - x) + L (x + 1) (N - (x + 1)))
  refine sum_le_sum fun k hk => ?_
  --> k : ℕ;  hk : k ∈ range N
  --> ⊢ (2 * Z * II k (N - (k + 1)) fun z => χ k z ^ 2) ≤ R k (N - k) + L (k + 1) (N - (k + 1))
  rw [mem_range] at hk
  --> hk : k < N
  obtain ⟨m, h⟩ : ∃ m, k + m + 1 = N := ⟨N - (k+1), by omega⟩
  have e1 : N - k = m + 1 := by omega
  have e2 : N - (k+1) = m := by omega
  have q j (hj : j < N + 1) := (g.sector j hj).2.2.2.1.pos
  --> q : ∀ j < N + 1, Pos (Q j) j
  have h1 : k + (m+1) = N := h
  have h2 : k + 1 + m = N := by omega
  have q1 := q (k+1) (by omega)
  --> q1 : Pos (Q (k + 1)) (k + 1)
  have q2 := q m (by omega)
  --> q2 : Pos (Q m) m
  have B := (((a.smooth h1).l.bes.word (upR b h1).pred (q (m+1) (by omega)).pred q2).word
    (upL b h1) (q k (by omega)) q1.pred).le 0
  --> B : ∀ (x y : ℝ), 2 * (x * pw (Q k) (DL N) k (pw (Q (m + 1)) (DR N) m (χ k)) 0 + y * pw (Q (k + 1)) (DL N) k (pw (Q m) (DR N) m (χ k)) 0) - (x ^ 2 / (1 * gram (Q (m + 1)) (Q (m + 1)) m * gram (Q k) (Q k) k) + 2 * x * y / (1 * gram (Q (m + 1)) (Q m) m * gram (Q k) (Q (k + 1)) k) + y ^ 2 / (1 * gram (Q m) (Q m) m * gram (Q (k + 1)) (Q (k + 1)) k)) ≤ I (DL N) k (I (DR N) m fun z => χ k z ^ 2) 0
  obtain ⟨w0, w⟩ := g.wall k m h
  --> w0 : 0 ≤ Q (m + 1) (m + 1) - Q (m + 1) m + (Q (k + 1) (k + 1) - Q (k + 1) k) - 2 * Z
  obtain ⟨x, y, w⟩ := w (pw (Q k) (DL N) k (pw (Q (m+1)) (DR N) m (χ k)) 0)
    (pw (Q (k+1)) (DL N) k (pw (Q m) (DR N) m (χ k)) 0) (overlap Q χ k) (overlap Q χ (k+1))
  --> x y : ℝ
  have B := mul_le_mul_of_nonneg_left (B x y) w0
  --> B : (Q (m + 1) (m + 1) - Q (m + 1) m + (Q (k + 1) (k + 1) - Q (k + 1) k) - 2 * Z) * (… - …) ≤ (Q (m + 1) (m + 1) - Q (m + 1) m + (Q (k + 1) (k + 1) - Q (k + 1) k) - 2 * Z) * …
  have r : Up (plane N k) (DR N) m := planeR (by omega)
  have f1 := a.face hk (planeL.I.comp r.I) (· ^ 2)
  --> f1 : I (DL N) k (I (DR N) m fun z => χ (k + 1) z ^ 2) 0 = I (DL N) k (I (DR N) m fun z => χ k z ^ 2) 0
  have f2 : pw _ _ _ (pw _ _ _ (χ (k+1))) 0 = pw _ _ _ (pw _ _ _ (χ k)) 0 :=
    a.face hk ((planeL.pw q1.pred).comp (r.pw q2)) id
  --> f2 : pw (Q (k + 1)) (DL N) k (pw (Q m) (DR N) m (χ (k + 1))) 0 = pw (Q (k + 1)) (DL N) k (pw (Q m) (DR N) m (χ k)) 0
  simp only [R, L, e1, e2]
  rw [(upR b h2).I.comm (upL b h2).Ib (a.smooth h2).l.sq,
    ((upR b h2).pw q2).comm ((upL b h2).tw q1) (a.smooth h2).l]
  have p := (upL b h1).pw (q k (by omega))
  --> p : Op (cone b N k (m + 1)).dirs (pw (Q k) (DL N) k)  ⊢ (long)
  simp only [tw, Ib, f1, f2, Nat.add_sub_cancel]
  rw [p.map_sub (((upR b h1).pred.pw (q (m+1) (by omega)).pred).dec (a.smooth h1).l)
    ((((upR b h1).pw (q (m+1) (by omega))).dec (a.smooth h1).l).smul _), p.map_smul]
  simp only [overlap, e1, e2, one_mul, II] at w B ⊢
  --> B : … * (… - (x ^ 2 / (gram (Q (m + 1)) (Q (m + 1)) m * gram (Q k) (Q k) k) + 2 * x * y / (gram (Q (m + 1)) (Q m) m * gram (Q k) (Q (k + 1)) k) + y ^ 2 / (gram (Q m) (Q m) m * gram (Q (k + 1)) (Q (k + 1)) k))) ≤ …
  --> ⊢ (long)
  linear_combination w + B

/-! ### Coefficients -/
variable (b)
abbrev Co := Cfg × Cfg → ℝ
def Md (n : ℕ) (x y : Co) : ℝ :=
  ∑ k ∈ range n, b.av (k+1) fun a => b.ip (n-k) (fun n => x (a, n)) fun n => y (a, n)
def Fd (N : ℕ) (x y : Co) : ℝ := ∑ k ∈ range (N+1),
  (b.av (k+1) (fun a => b.Fb (N-k) (fun n => x (a, n)) fun n => y (a, n)) +
    b.av (N-k+1) fun n => b.Fb k (fun a => x (a, n)) fun a => y (a, n))
def Hd (N : ℕ) (Z e : ℝ) (x y : Co) : ℝ := Fd b N x y - 2 * Z * Md b N x y + e * Md b (N+1) x y
def coef (χ : ℕ → Sp N → ℝ) : Co := fun n => P b (DL N) n.1 (P b (DR N) n.2 (χ n.1.card)) 0

lemma Bil.comp {α β : Type} {X : Set α} {F} (h : Bil X F) (j : α → β) {Y : Set β}
    (e : ∀ n ∈ X, j n ∈ Y) : Bil Y fun x y => F (fun n => x (j n)) fun n => y (j n) := by
  induction h with
  | sq l =>
    --> L✝ : (α → ℝ) → ℝ;  l : Lin X L✝
    --> ⊢ Bil Y fun x y => (fun x y => L✝ x * L✝ y) (fun n => x (j n)) fun n => y (j n)
    refine .sq ?_
    --> ⊢ Lin Y fun x => L✝ fun n => x (j n)
    induction l with
    --> ⊢ Lin Y fun x => (fun x => 0) fun n => x (j n)
    | zero => exact .zero
    --> n✝ : α;  h : n✝ ∈ X  ⊢ Lin Y fun x => (fun x => x n✝) fun n => x (j n)
    | ev h => exact .ev (e _ h)
    --> e : ∀ n ∈ X, j✝ n ∈ Y;  a✝ : Lin X M✝;  i : Lin Y fun x => L✝ fun n => x (j✝ n)
    --> j : Lin Y fun x => M✝ fun n => x (j✝ n)  ⊢ Lin Y fun x => (fun x => L✝ x + M✝ x) fun n => x (j✝ n)
    | add _ _ i j => exact i.add j
    --> a : ℝ;  i : Lin Y fun x => L✝ fun n => x (j n)  ⊢ Lin Y fun x => (fun x => a * L✝ x) fun n => x (j n)
    | smul a _ i => exact i.smul a
  --> e : ∀ n ∈ X, j✝ n ∈ Y;  a✝¹ : Bil X L✝;  a✝ : Bil X M✝
  --> i : Bil Y fun x y => L✝ (fun n => x (j✝ n)) fun n => y (j✝ n)
  --> j : Bil Y fun x y => M✝ (fun n => x (j✝ n)) fun n => y (j✝ n)
  --> ⊢ Bil Y fun x y => (fun x y => L✝ x y + M✝ x y) (fun n => x (j✝ n)) fun n => y (j✝ n)
  | add _ _ i j => exact i.add j
  --> a✝¹ : ℝ;  a : 0 ≤ a✝¹;  a✝ : Bil X L✝;  i : Bil Y fun x y => L✝ (fun n => x (j n)) fun n => y (j n)
  --> ⊢ Bil Y fun x y => (fun x y => a✝¹ * L✝ x y) (fun n => x (j n)) fun n => y (j n)
  | smul a _ i => exact i.smul a

def used (N : ℕ) : Set (Cfg × Cfg) := {n | ∃ k m, k + m = N ∧ n.1 ∈ b.lev (k+1) ∧ n.2 ∈ b.two m}
lemma bil_M : Bil (used b N) (Md b (N+1)) := .sum fun k hk => b.bil_av fun a ha =>
  (b.bil_ip _).comp (a, ·) fun _ hn => ⟨k, N-k, split hk, ha, two_r (by
    --> ⊢ (a, x✝).2 ∈ b.lev (N - k + 1)
    rwa [show N - k + 1 = N + 1 - k by have := split hk; /-> this : k + (N - k) = N -/ omega])⟩
lemma bil_B : Bil (used b N) (Md b N) := .sum fun k hk => b.bil_av fun a ha =>
  (b.bil_ip _).comp (a, ·) fun _ hn => ⟨k, N-k, by rw [mem_range] at hk; omega, ha, two_l hn⟩
lemma bil_F : Bil (used b N) (Fd b N) := .sum fun k hk => .add
  (b.bil_av fun a ha => (b.bil_Fb _).comp (a, ·) fun _ hn => ⟨k, N-k, split hk, ha, hn⟩)
  (b.bil_av fun n hn => (b.bil_Fb _).comp (·, n) fun a ha => by
    --> ⊢ (a, n) ∈ used b N
    have := split hk
    --> this : k + (N - k) = N
    rcases ha with ha | ha
    --> ha : a ∈ b.lev k
    · obtain rfl := card_lev ha
      --> hk : Multiset.card a + 1 ∈ range (N + 1);  hn : n ∈ b.lev (N - (Multiset.card a + 1) + 1)
      --> this : Multiset.card a + 1 + (N - (Multiset.card a + 1)) = N;  ha : a ∈ b.lev (Multiset.card a + 1)
      exact ⟨_, _, by omega, ha, two_l hn⟩
    --> ha : a ∈ b.lev (k + 1)
    · exact ⟨k, N-k, this, ha, two_r hn⟩)

def AllFine (χ : ℕ → Sp N → ℝ) : Prop :=
  ∀ k m, k + m = N → Fine b (DL N) k (DR N) m (χ k) ∧ Fine b (DR N) m (DL N) k (χ k)

variable {b}
lemma coef_right {a} (h : a ∈ b.lev (k+1)) (n) :
    coef b χ (a, n) = P b (DL N) a (P b (DR N) n (χ k)) 0 := by
  rw [coef, show a.card = k by simpa using card_lev h]

lemma Adm.besM (a : Adm b χ) : LeEq (AllFine b χ) (Md b (N+1) (coef b χ) (coef b χ)) (Mf χ) := by
  refine .sum fun k hk => ?_
  --> k : ℕ;  hk : k ∈ range (N + 1)
  --> ⊢ LeEq (AllFine b χ) (b.av (k + 1) fun a => b.ip (N + 1 - k) (fun n => coef b χ (a, n)) fun n => coef b χ (a, n)) (II k (N - k) fun z => χ k z ^ 2)
  have h := split hk
  --> h : k + (N - k) = N
  have s := (a.smooth h).l
  --> s : Dec (cone b N k (N - k)) (χ k)
  rw [show N + 1 - k = N - k + 1 by omega, b.av_congr fun a ha => by rw [funext (coef_right ha)]]
  --> ⊢ LeEq (AllFine b χ) (b.av (k + 1) fun a => b.ip (N - k + 1) (fun x => P b (DL N) a (P b (DR N) x (χ k)) 0) fun x => P b (DL N) a (P b (DR N) x (χ k)) 0) (II k (N - k) fun z => χ k z ^ 2)
  exact (both b (b.bil_ip _) (fun _ => two_r) (upL b h) (upR b h) s ((upR b h).I.dec s.sq)
    (mass b (upR b h) s)).imp fun f => (f _ _ h).1
lemma Adm.besB (a : Adm b χ) : LeEq (AllFine b χ) (Md b N (coef b χ) (coef b χ)) (Bf χ) := by
  refine .sum fun k hk => ?_
  --> k : ℕ;  hk : k ∈ range N
  --> ⊢ LeEq (AllFine b χ) (b.av (k + 1) fun a => b.ip (N - k) (fun n => coef b χ (a, n)) fun n => coef b χ (a, n)) (II k (N - (k + 1)) fun z => χ k z ^ 2)
  have h : k + (N - (k+1) + 1) = N := by rw [mem_range] at hk; omega
  have s := (a.smooth h).l
  --> s : Dec (cone b N k (N - (k + 1) + 1)) (χ k)
  rw [show N - k = N - (k+1) + 1 by omega, b.av_congr fun a ha => by rw [funext (coef_right ha)]]
  --> ⊢ LeEq (AllFine b χ) (b.av (k + 1) fun a => b.ip (N - (k + 1) + 1) (fun x => P b (DL N) a (P b (DR N) x (χ k)) 0) fun x => P b (DL N) a (P b (DR N) x (χ k)) 0) …
  exact (both b (b.bil_ip _) (fun _ => two_l) (upL b h) (upR b h) s ((upR b h).Ib.dec s.sq)
    (trace b (upR b h) s)).imp fun f => (f _ _ h).1
lemma Adm.besT (a : Adm b χ) : LeEq (AllFine b χ) (Fd b N (coef b χ) (coef b χ)) (Tf χ) := by
  refine .sum fun k hk => ?_
  --> k : ℕ;  hk : k ∈ range (N + 1)
  --> ⊢ LeEq (AllFine b χ) ((b.av (k + 1) fun a => b.Fb (N - k) (fun n => coef b χ (a, n)) fun n => coef b χ (a, n)) + b.av (N - k + 1) fun n => b.Fb k (fun a => coef b χ (a, n)) fun a => coef b χ (a, n)) (I (DL N) k (T (DR N) (N - k) (χ k)) 0 + I (DR N) (N - k) (T (DL N) k (χ k)) 0)
  have h := split hk
  --> h : k + (N - k) = N
  generalize N - k = m at *
  --> m : ℕ;  h : k + m = N
  --> ⊢ LeEq (AllFine b χ) ((b.av (k + 1) fun a => b.Fb m (fun n => coef b χ (a, n)) fun n => coef b χ (a, n)) + b.av (m + 1) …) (I (DL N) k (T (DR N) m (χ k)) 0 + I (DR N) m (T (DL N) k (χ k)) 0)
  have s := a.smooth h
  --> s : Smooth (cone b N k m).S (⇑(cone b N k m).ℓ) (χ k)
  have l := upL b h
  --> l : Up (cone b N k m).dirs (DL N) k
  have r := upR b h
  --> r : Up (cone b N k m).dirs (DR N) m
  refine .add ?_ ?_
  --> ⊢ LeEq (AllFine b χ) … (I (DL N) k (T (DR N) m (χ k)) 0)
  · rw [b.av_congr fun a ha => by rw [funext (coef_right ha)]]
    --> ⊢ LeEq (AllFine b χ) (b.av (k + 1) fun a => b.Fb m (fun x => P b (DL N) a (P b (DR N) x (χ k)) 0) fun x => P b (DL N) a (P b (DR N) x (χ k)) 0) (I (DL N) k (T (DR N) m (χ k)) 0)
    exact (both b (b.bil_Fb _) (fun _ => id) l r s.l (r.T s) (energy b r DR_zero s)).imp
      fun f => (f _ _ h).1
  --> ⊢ LeEq (AllFine b χ) (b.av (m + 1) …) (I (DR N) m (T (DL N) k (χ k)) 0)
  · rw [b.av_congr fun n hn => (b.bil_Fb k).congr
      (y := fun a => P b (DR N) n (P b (DL N) a (χ k)) 0) fun x hx => ?_]
    --> ⊢ LeEq (AllFine b χ) (b.av (m + 1) fun n => b.Fb k (fun a => P b (DR N) n (P b (DL N) a (χ k)) 0) fun a => P b (DR N) n (P b (DL N) a (χ k)) 0) (I (DR N) m (T (DL N) k (χ k)) 0)
    · exact (both b (b.bil_Fb _) (fun _ => id) r l s.l (l.T s) (energy b l DL_zero s)).imp
        fun f => (f _ _ h).2
    --> n : Cfg;  hn : n ∈ b.lev (m + 1);  x : Cfg;  hx : x ∈ b.two k
    --> ⊢ coef b χ (x, n) = P b (DR N) n (P b (DL N) x (χ k)) 0
    have c := card_two (two_r hn)
    --> c : Multiset.card n ≤ m
    rw [(P_op b r c).comm (P_op b l (card_two hx)) s.l]
    --> ⊢ coef b χ (x, n) = P b (DL N) x (P b (DR N) n (χ k)) 0
    rcases hx with hx | hx
    --> hx : x ∈ b.lev k
    · obtain rfl := card_lev hx
      --> hk : Multiset.card x + 1 ∈ range (N + 1);  h : Multiset.card x + 1 + m = N
      --> s : Smooth (cone b N (Multiset.card x + 1) m).S (⇑(cone b N (Multiset.card x + 1) m).ℓ) (χ (Multiset.card x + 1))
      --> l : Up (cone b N (Multiset.card x + 1) m).dirs (DL N) (Multiset.card x + 1)
      --> r : Up (cone b N (Multiset.card x + 1) m).dirs (DR N) m;  hx : x ∈ b.lev (Multiset.card x + 1)
      --> ⊢ coef b χ (x, n) = P b (DL N) x (P b (DR N) n (χ (Multiset.card x + 1))) 0
      exact (a.face (k := x.card) (by omega) ((P_op b planeL le_rfl).comp (P_op b (planeR (by omega)) c)) id).symm
    --> hx : x ∈ b.lev (k + 1)
    · exact coef_right hx n

/-! ### The trial function -/
variable (b)
def Cont (N : ℕ) (C : Co) : Prop := ∀ k m, k + m + 1 = N → ∀ a ∈ b.lev (k+1), ∀ n ∈ b.lev (m+1),
  tl b.p (fun n => C (a, n)) n = 0 ∧ tl b.p (fun a => C (a, n)) a = 0
def trial (N : ℕ) (C : Co) (k : ℕ) (z : Sp N) : ℝ := ∑ n ∈ b.lev (N-k+1),
  (∑ a ∈ b.lev (k+1), C (a, n) * phi b k (XL N k · z) a) * phi b (N-k) (XR N (N-k) · z) n
variable {b} {C : Co}
lemma trial_swap (k z) : trial b N C k z = ∑ a ∈ b.lev (k+1),
    (∑ n ∈ b.lev (N-k+1), C (a, n) * phi b (N-k) (XR N (N-k) · z) n) * phi b k (XL N k · z) a := by
  simp only [trial, sum_mul]; rw [sum_comm]; /-> ⊢ ∑ y ∈ b.lev (k + 1), ∑ x ∈ b.lev (N - k + 1), C (y, x) * phi b k (fun x => (XL N k x) z) y * phi b (N - k) (fun x => (XR N (N - k) x) z) x = ∑ x ∈ b.lev (k + 1), ∑ i ∈ b.lev (N - k + 1), C (x, i) * phi b (N - k) (fun x => (XR N (N - k) x) z) i * phi b k (fun x => (XL N k x) z) x -/ simp only [mul_right_comm]

lemma Cont.adm (c : Cont b N C) : Adm b (trial b N C) := by
  constructor
  --> ⊢ ∀ {k m : ℕ}, k + m = N → Smooth (cone b N k m).S (⇑(cone b N k m).ℓ) (trial b N C k)
  · intro k m h
    --> k m : ℕ;  h : k + m = N
    obtain rfl : m = N - k := by omega
    --> ⊢ Smooth (cone b N k (N - k)).S (⇑(cone b N k (N - k)).ℓ) (trial b N C k)
    exact .sum fun n _ => .mul (.sum fun a _ => .smul _ (phi_smooth b _ (fun y hy => hy.1) k a))
      (phi_smooth b _ (fun y hy => hy.2) _ n) fun y _ => by simp [cone, XL_top, XR_top]
  --> ⊢ ∀ (k : Fin N) (z : Sp N), z k = 0 → trial b N C (↑k + 1) z = trial b N C (↑k) z
  · rintro ⟨k, hk⟩ z hz
    --> k : ℕ;  hk : k < N;  z : Sp N;  hz : z ⟨k, hk⟩ = 0
    --> ⊢ trial b N C (↑⟨k, hk⟩ + 1) z = trial b N C (↑⟨k, hk⟩) z
    obtain ⟨m, h⟩ : ∃ m, k + m + 1 = N := ⟨N - (k+1), by omega⟩
    have e1 : N - k = m + 1 := by omega
    have e2 : N - (k+1) = m := by omega
    have z0 (i : Fin N) (e : i.val = k) : z i = 0 := by subst e; /-> hk : ↑i < N;  hz : z ⟨↑i, hk⟩ = 0;  h : ↑i + m + 1 = N;  e1 : N - ↑i = m + 1;  e2 : N - (↑i + 1) = m -/ exact hz
    have x1 i : XL N (k+1) i z = XL N k i z := by
      simp only [XL]; /-> ⊢ (if h : i < k + 1 ∧ i < N then -ContinuousLinearMap.proj ⟨i, ⋯⟩ else 0) z = (if h : i < k ∧ i < N then -ContinuousLinearMap.proj ⟨i, ⋯⟩ else 0) z -/ split_ifs <;> first | omega | rfl | (simp; apply z0; simp; omega)
    have x2 i : XR N (m+1) i z = XR N m i z := by
      simp only [XR]; /-> ⊢ (if h : i < m + 1 ∧ i < N then ContinuousLinearMap.proj ⟨N - 1 - i, ⋯⟩ else 0) z = (if h : i < m ∧ i < N then ContinuousLinearMap.proj ⟨N - 1 - i, ⋯⟩ else 0) z -/ split_ifs <;> first | omega | rfl | (simp; apply z0; simp; omega)
    rw [trial_swap k, trial]
    --> ⊢ ∑ n ∈ b.lev (N - (↑⟨k, hk⟩ + 1) + 1), (∑ a ∈ b.lev (↑⟨k, hk⟩ + 1 + 1), C (a, n) * phi b (↑⟨k, hk⟩ + 1) (fun x => (XL N (↑⟨k, hk⟩ + 1) x) z) a) * phi b (N - (↑⟨k, hk⟩ + 1)) (fun x => (XR N (N - (↑⟨k, hk⟩ + 1)) x) z) n = ∑ a ∈ b.lev (k + 1), (∑ n ∈ b.lev (N - k + 1), C (a, n) * phi b (N - k) (fun x => (XR N (N - k) x) z) n) * phi b k (fun x => (XL N k x) z) a
    simp only [e1, e2, x1, x2]
    --> ⊢ ∑ x ∈ b.lev (m + 1), (∑ x_1 ∈ b.lev (k + 1 + 1), C (x_1, x) * phi b (k + 1) (fun x => (XL N k x) z) x_1) * phi b m (fun x => (XR N m x) z) x = ∑ x ∈ b.lev (k + 1), (∑ x_1 ∈ b.lev (m + 1 + 1), C (x, x_1) * phi b (m + 1) (fun x => (XR N m x) z) x_1) * phi b k (fun x => (XL N k x) z) x
    rw [sum_congr rfl fun n hn => by
        --> n : Cfg;  hn : n ∈ b.lev (m + 1)
        --> ⊢ (∑ x ∈ b.lev (k + 1 + 1), C (x, n) * phi b (k + 1) (fun x => (XL N k x) z) x) * phi b m (fun x => (XR N m x) z) n = ?m.372 n
        rw [phi_face b (fun a ha => (c k m h a ha n hn).2) (by simp [XL])]]
    --> ⊢ ∑ n ∈ b.lev (m + 1), (∑ ν ∈ b.lev (k + 1), C (ν, n) * phi b k (fun x => (XL N k x) z) ν) * phi b m (fun x => (XR N m x) z) n = …
    symm
    --> ⊢ … = ∑ n ∈ b.lev (m + 1), (∑ ν ∈ b.lev (k + 1), C (ν, n) * phi b k (fun x => (XL N k x) z) ν) * phi b m (fun x => (XR N m x) z) n
    rw [sum_congr rfl fun a ha => by
        --> a : Cfg;  ha : a ∈ b.lev (k + 1)
        --> ⊢ (∑ x ∈ b.lev (m + 1 + 1), C (a, x) * phi b (m + 1) (fun x => (XR N m x) z) x) * phi b k (fun x => (XL N k x) z) a = ?m.399 a
        rw [phi_face b (fun n hn => (c k m h a ha n hn).1) (by simp [XR])]]
    --> ⊢ ∑ a ∈ b.lev (k + 1), (∑ ν ∈ b.lev (m + 1), C (a, ν) * phi b m (fun x => (XR N m x) z) ν) * phi b k (fun x => (XL N k x) z) a = …
    simp only [sum_mul]; rw [sum_comm]; /-> ⊢ ∑ y ∈ b.lev (m + 1), ∑ x ∈ b.lev (k + 1), C (x, y) * phi b m (fun x => (XR N m x) z) y * phi b k (fun x => (XL N k x) z) x = ∑ x ∈ b.lev (m + 1), ∑ i ∈ b.lev (k + 1), C (i, x) * phi b k (fun x => (XL N k x) z) i * phi b m (fun x => (XR N m x) z) x -/ simp only [mul_right_comm]

lemma Cont.fine (c : Cont b N C) :
    AllFine b (trial b N C) ∧ ∀ n ∈ used b N, coef b (trial b N C) n = C n := by
  have i k m (h : k + m = N) := phi_fine b (upL b h) (upR b h) (coordsL h) (coordsR h)
    (c.adm.smooth h).l (C := fun a n => C (a, n))
    (fun a ha n hn => by obtain rfl := card_lev hn; /-> k : ℕ;  a : Cfg;  ha : a ∈ b.lev (k + 1);  n : Cfg;  h : k + (Multiset.card n + 1) = N;  hn : n ∈ b.lev (Multiset.card n + 1)  ⊢ tl b.p (fun n => C (a, n)) n = 0 -/ exact (c _ _ h a ha n hn).1)
    fun z => by rw [trial, show N - k = m by omega]
  --> i : ∀ (k m : ℕ), k + m = N → Fine b (DL N) k (DR N) m (trial b N C k) ∧ ∀ a ∈ b.lev (k + 1), ∀ n ∈ b.two m, P b (DL N) a (P b (DR N) n (trial b N C k)) 0 = C (a, n)
  have j k m (h : k + m = N) := phi_fine b (upR b h) (upL b h) (coordsR h) (coordsL h)
    (c.adm.smooth h).l (C := fun n a => C (a, n))
    (fun n hn a ha => by obtain rfl := card_lev ha; /-> m : ℕ;  n : Cfg;  hn : n ∈ b.lev (m + 1);  a : Cfg;  h : Multiset.card a + 1 + m = N;  ha : a ∈ b.lev (Multiset.card a + 1)  ⊢ tl b.p (fun a => C (a, n)) a = 0 -/ exact (c _ _ (by omega) a ha n hn).2)
    fun z => by rw [trial_swap, show N - k = m by omega]
  --> j : ∀ (k m : ℕ), k + m = N → Fine b (DR N) m (DL N) k (trial b N C k) ∧ ∀ a ∈ b.lev (m + 1), ∀ n ∈ b.two k, P b (DR N) a (P b (DL N) n (trial b N C k)) 0 = C (n, a)
  refine ⟨fun k m h => ⟨(i k m h).1, (j k m h).1⟩, ?_⟩
  --> ⊢ ∀ n ∈ used b N, coef b (trial b N C) n = C n
  rintro ⟨a, n⟩ ⟨k, m, h, ha, hn⟩
  --> a n : Cfg;  k m : ℕ;  h : k + m = N;  ha : (a, n).1 ∈ b.lev (k + 1);  hn : (a, n).2 ∈ b.two m
  --> ⊢ coef b (trial b N C) (a, n) = C (a, n)
  exact (coef_right ha n).trans ((i k m h).2 a ha n hn)

lemma Cont.energy (c : Cont b N C) (Z e) : Hf Z e (trial b N C) = Hd b N Z e C C := by
  rw [Hf, Hd, ← c.adm.besT.2 c.fine.1, ← c.adm.besB.2 c.fine.1, ← c.adm.besM.2 c.fine.1,
    (bil_F b).congr c.fine.2, (bil_B b).congr c.fine.2, (bil_M b).congr c.fine.2]

/-- Adding the trial function doesn't change the defect in Bessel's inequality. -/
lemma Cont.defect (c : Cont b N C) (a : Adm b χ) {F} (hF : Bil (used b N) F)
    {G : (ℕ → Sp N → ℝ) → ℝ}
    (bes : ∀ {χ}, Adm b χ → LeEq (AllFine b χ) (F (coef b χ) (coef b χ)) (G χ))
    (q : Quad (fun t => G fun k z => χ k z + t * trial b N C k z) (G (trial b N C))) (t : ℝ) :
    G (fun k z => χ k z + t * trial b N C k z) = G χ + t * (2 * F C (coef b χ)) + t ^ 2 * F C C := by
  rw [← (bes c.adm).2 c.fine.1, hF.congr c.fine.2] at q
  --> q : Quad (fun t => G fun k z => χ k z + t * trial b N C k z) (F C C)
  have := q.const (g := fun t => F (coef b χ) (coef b χ) + t * (2 * F C (coef b χ)) + t ^ 2 * F C C)
    ⟨_, _, fun _ => rfl⟩ (fun t => le_of_eq_of_le ?_ (bes (a.add c.adm t)).1) t
  --> this : (G fun k z => χ k z + t * trial b N C k z) - (F (coef b χ) (coef b χ) + t * (2 * F C (coef b χ)) + t ^ 2 * F C C) = (G fun k z => χ k z + 0 * trial b N C k z) - (F (coef b χ) (coef b χ) + 0 * (2 * F C (coef b χ)) + 0 ^ 2 * F C C)
  · simp only [zero_mul, add_zero] at this; /-> this : … = (G fun k z => χ k z) - (F (coef b χ) (coef b χ) + 0 ^ 2 * F C C) -/ linarith
  --> ⊢ F (coef b χ) (coef b χ) + t * (2 * F C (coef b χ)) + t ^ 2 * F C C = F (coef b …) (coef b fun k z => χ k z + t * trial b N C k z)
  rw [← hF.expand]
  --> ⊢ (F (fun n => coef b χ n + t * C n) fun n => coef b χ n + t * C n) = …
  refine hF.congr fun n hn => ?_
  --> n : Cfg × Cfg;  hn : n ∈ used b N
  --> ⊢ coef b χ n + t * C n = coef b (fun k z => χ k z + t * trial b N C k z) n
  rw [← c.fine.2 n hn]
  --> ⊢ coef b χ n + t * coef b (trial b N C) n = coef b (fun k z => χ k z + t * trial b N C k z) n
  obtain ⟨x, n⟩ := n
  --> x n : Cfg;  hn : (x, n) ∈ used b N
  --> ⊢ coef b χ (x, n) + t * coef b (trial b N C) (x, n) = coef b (fun k z => χ k z + t * trial b N C k z) (x, n)
  obtain ⟨k, m, h, hx, hn⟩ := hn
  --> k m : ℕ;  h : k + m = N;  hx : (x, n).1 ∈ b.lev (k + 1);  hn : (x, n).2 ∈ b.two m
  have o := (P_op b (upL b h) (card_two (two_r hx))).comp (P_op b (upR b h) (card_two hn))
  --> o : Op (cone b N k m).dirs fun f => P b (DL N) (x, n).1 (P b (DR N) (x, n).2 f)
  simp only [coef_right hx]
  --> ⊢ P b (DL N) x (P b (DR N) n (χ k)) 0 + t * P b (DL N) x (P b (DR N) n (trial b N C k)) 0 = P b (DL N) x (P b (DR N) n fun z => χ k z + t * trial b N C k z) 0
  rw [o.map_add (a.smooth h).l ((c.adm.smooth h).l.smul t), o.map_smul]

/-- Temple's argument, with the residual in a dual norm. -/
theorem temple {k0 Z e Z' e' η Q θ lam X Y} (g : Gap N k0 Z' e' Q θ lam X Y) (c : Cont b N C)
    (h0 : 0 ≤ η) (h1 : η ≤ 1) (h2 : 0 ≤ 2 * ((1 - η) * Z' - Z)) (h3 : 0 ≤ e - (1 - η) * e')
    (small : Hd b N Z e C C < (e - (1 - η) * e') * Md b (N+1) C C)
    (res : ∀ x t, 0 ≤ η * Fd b N x x + 2 * ((1 - η) * Z' - Z) * Md b N x x +
      (e - (1 - η) * e') * Md b (N+1) x x + t * (2 * Hd b N Z e C x) + t ^ 2 * Hd b N Z e C C)
    (a : Adm b χ) : 0 ≤ Hf Z e χ := by
  have key {χ : ℕ → Sp N → ℝ} (a : Adm b χ) (h : k0 ≤ N → overlap Q χ k0 = 0) :
      η * Fd b N (coef b χ) (coef b χ) + 2 * ((1 - η) * Z' - Z) * Md b N (coef b χ) (coef b χ) +
      (e - (1 - η) * e') * Md b (N+1) (coef b χ) (coef b χ) ≤ Hf Z e χ := by
    have := mul_nonneg (sub_nonneg.2 h1) (g.nonneg a h)
    --> this : 0 ≤ (1 - η) * Hf Z' e' χ
    rw [Hf] at *
    --> this : 0 ≤ (1 - η) * (Tf χ - 2 * Z' * Bf χ + e' * Mf χ)  ⊢ … ≤ Tf χ - 2 * Z * Bf χ + e * Mf χ
    linear_combination this + mul_le_mul_of_nonneg_left a.besT.1 h0 +
      mul_le_mul_of_nonneg_left a.besB.1 h2 + mul_le_mul_of_nonneg_left a.besM.1 h3
  obtain ⟨hk, ne⟩ : k0 ≤ N ∧ overlap Q (trial b N C) k0 ≠ 0 := by
    by_contra! h
    --> h : k0 ≤ N → overlap Q (trial b N C) k0 = 0  ⊢ False
    have := key c.adm h
    --> this : η * Fd b N (coef b (trial b N C)) (coef b (trial b N C)) + 2 * ((1 - η) * Z' - Z) * Md b N (coef b (trial b N C)) (coef b (trial b N C)) + (e - (1 - η) * e') * Md b (N + 1) (coef b (trial b N C)) (coef b (trial b N C)) ≤ Hf Z e (trial b N C)
    rw [c.energy, (bil_M b).congr c.fine.2] at this
    --> this : … + (e - (1 - η) * e') * Md b (N + 1) C C ≤ Hd b N Z e C C
    linarith [mul_nonneg h0 ((bil_F b (N := N)).nonneg (coef b (trial b N C))),
      mul_nonneg h2 ((bil_B b (N := N)).nonneg (coef b (trial b N C)))]
  set t := overlap Q χ k0 / overlap Q (trial b N C) k0
  have a' := a.add c.adm (-t)
  --> a' : Adm b fun k z => χ k z + -t * trial b N C k z
  have i := key a' fun _ => by
    --> ⊢ overlap Q (fun k z => χ k z + -t * trial b N C k z) k0 = 0
    have h : k0 + (N - k0) = N := by omega
    have q j (hj : j < N + 1) := (g.sector j hj).2.2.2.1.pos
    --> q : ∀ j < N + 1, Pos (Q j) j
    have o := ((upL b h).pw (q k0 (by omega))).comp ((upR b h).pw (q (N - k0) (by omega)))
    --> o : Op (cone b N k0 (N - k0)).dirs fun f => pw (Q k0) (DL N) k0 (pw (Q (N - k0)) (DR N) (N - k0) f)
    rw [overlap, o.map_add (a.smooth h).l ((c.adm.smooth h).l.smul _), o.map_smul]
    --> ⊢ (fun z => pw (Q k0) (DL N) k0 (pw (Q (N - k0)) (DR N) (N - k0) (χ k0)) z + (fun z => -t * pw (Q k0) (DL N) k0 (pw (Q (N - k0)) (DR N) (N - k0) (trial b N C k0)) z) z) 0 = 0
    show overlap Q χ k0 + -t * overlap Q (trial b N C) k0 = 0
    simp [t, ne]
  have d1 := c.defect a' (bil_F b) Adm.besT (a'.quadT c.adm) t
  --> d1 : (Tf fun k z => χ k z + -t * trial b N C k z + t * trial b N C k z) = (Tf fun k z => χ k z + -t * trial b N C k z) + t * (2 * Fd b N C (coef b fun k z => χ k z + -t * trial b N C k z)) + t ^ 2 * Fd b N C C
  have d2 := c.defect a' (bil_B b) Adm.besB (a'.quadB c.adm) t
  --> d2 : (Bf fun k z => χ k z + -t * trial b N C k z + t * trial b N C k z) = (Bf fun k z => χ k z + -t * trial b N C k z) + t * (2 * Md b N C (coef b fun k z => χ k z + -t * trial b N C k z)) + t ^ 2 * Md b N C C
  have d3 := c.defect a' (bil_M b) Adm.besM (a'.quadM c.adm) t
  --> d3 : (Mf fun k z => χ k z + -t * trial b N C k z + t * trial b N C k z) = (Mf fun k z => χ k z + -t * trial b N C k z) + t * (2 * Md b (N + 1) C (coef b fun k z => χ k z + -t * trial b N C k z)) + t ^ 2 * Md b (N + 1) C C
  have e0 : (fun k z => χ k z + -t * trial b N C k z + t * trial b N C k z) = χ := by ext; /-> x✝ : Sp N  ⊢ χ x✝¹ x✝ + -t * trial b N C x✝¹ x✝ + t * trial b N C x✝¹ x✝ = χ x✝¹ x✝ -/ ring
  have r := res (coef b fun k z => χ k z + -t * trial b N C k z) t
  rw [e0] at d1 d2 d3
  --> d1 : Tf χ = (Tf fun k z => χ k z + -t * trial b N C k z) + t * (2 * Fd b N C (coef b fun k z => χ k z + -t * trial b N C k z)) + t ^ 2 * Fd b N C C
  --> d2 : Bf χ = (Bf fun k z => χ k z + -t * trial b N C k z) + t * (2 * Md b N C (coef b fun k z => χ k z + -t * trial b N C k z)) + t ^ 2 * Md b N C C
  --> d3 : Mf χ = (Mf fun k z => χ k z + -t * trial b N C k z) + t * (2 * Md b (N + 1) C (coef b fun k z => χ k z + -t * trial b N C k z)) + t ^ 2 * Md b (N + 1) C C
  simp only [Hf, Hd] at i r ⊢
  --> ⊢ 0 ≤ Tf χ - 2 * Z * Bf χ + e * Mf χ
  rw [d1, d2, d3]
  linear_combination i + r

end Atom
end

/-! ## The energy on the whole space: symmetrizing, and smoothing -/
noncomputable section
namespace Atom
open Finset Filter Topology
open scoped Convolution

variable {n : ℕ} {Z e : ℝ}

def nuc (F : (Fin (n+1) → ℝ) → ℝ) (z : Fin n → ℝ) : ℝ := ∑ i : Fin (n+1), F (Fin.insertNth i 0 z)
def rep (F : (Fin (n+1) → ℝ) → ℝ) (z : Fin n → ℝ) : ℝ :=
  ∑ i : Fin (n+1), ∑ j, F (Fin.insertNth i (z j) z)
def grad (U : (Fin n → ℝ) → ℝ) (z : Fin n → ℝ) : ℝ := ∑ i, pd (Pi.single i 1) U z ^ 2
def Pot (Z e : ℝ) (F : (Fin (n+1) → ℝ) → ℝ) : ℝ :=
  (∫ z, rep F z) - 2 * Z * (∫ z, nuc F z) + e * ∫ z, F z
def PotInt (F : (Fin (n+1) → ℝ) → ℝ) : Prop := Integrable (rep F) ∧ Integrable (nuc F) ∧ Integrable F
/-- The form of `2 H + e`. -/
def En (Z e : ℝ) (U : (Fin (n+1) → ℝ) → ℝ) : ℝ := (∫ z, grad U z) + Pot Z e fun z => U z ^ 2
def Symm (U : (Fin n → ℝ) → ℝ) : Prop := ∀ (σ : Equiv.Perm (Fin n)) z, U (z ∘ σ) = U z
def Stable (n : ℕ) (Z e : ℝ) : Prop :=
  ∀ ψ : (Fin (n+1) → ℝ) → ℝ, ContDiff ℝ (⊤ : ℕ∞) ψ → HasCompactSupport ψ → 0 ≤ En Z e ψ

structure Cc (F : (Fin n → ℝ) → ℝ) : Prop where
  c : Continuous F
  s : HasCompactSupport F

lemma compact_iff {F : (Fin n → ℝ) → ℝ} : HasCompactSupport F ↔ ∃ R, ∀ z, R ≤ ‖z‖ → F z = 0 :=
  ⟨fun h => let ⟨R, _, h⟩ := h.exists_pos_le_norm; ⟨R, h⟩, fun ⟨R, h⟩ =>
    .intro (isCompact_closedBall 0 R) fun z hz => h z (le_of_lt (by simpa using hz))⟩

section
variable {F : (Fin n → ℝ) → ℝ}
lemma Cc.int (h : Cc F) : Integrable F := h.c.integrable_of_hasCompactSupport h.s
lemma Cc.sq (h : Cc F) : Cc fun z => F z ^ 2 :=
  ⟨h.c.pow 2, h.s.comp_left (g := fun x : ℝ => x ^ 2) (by simp)⟩
lemma Cc.sum {ι : Type} {s : Finset ι} {f : ι → (Fin n → ℝ) → ℝ} (h : ∀ i, Cc (f i)) :
    Cc fun z => ∑ i ∈ s, f i z :=
  sum_closed (P := Cc) ⟨continuous_const, .zero⟩ (fun a b => ⟨a.c.add b.c, a.s.add b.s⟩) fun i _ => h i
lemma Cc.pd (h : ContDiff ℝ 1 F) (s : HasCompactSupport F) (v) : Cc (pd v F) :=
  ⟨(h.continuous_fderiv one_ne_zero).clm_apply continuous_const, s.fderiv_apply ℝ v⟩

lemma perm_preserving (σ : Equiv.Perm (Fin n)) :
    ∃ e : (Fin n → ℝ) ≃ᵐ (Fin n → ℝ), MeasurePreserving e ∧ ∀ z, e z = z ∘ σ :=
  ⟨_, (volume_measurePreserving_piCongrLeft (fun _ => ℝ) σ).symm, fun _ => rfl⟩
lemma int_perm (σ : Equiv.Perm (Fin n)) (F : (Fin n → ℝ) → ℝ) : ∫ z : Fin n → ℝ, F (z ∘ σ) = ∫ z, F z := by
  obtain ⟨e, h, k⟩ := perm_preserving σ
  --> e : (Fin n → ℝ) ≃ᵐ (Fin n → ℝ);  h : MeasurePreserving (⇑e) volume volume
  --> k : ∀ (z : Fin n → ℝ), e z = z ∘ ⇑σ
  simpa only [k] using h.integral_comp' F
lemma integrable_perm (σ : Equiv.Perm (Fin n)) (i : Integrable F) :
    Integrable fun z : Fin n → ℝ => F (z ∘ σ) := by
  obtain ⟨e, h, k⟩ := perm_preserving σ
  --> e : (Fin n → ℝ) ≃ᵐ (Fin n → ℝ);  h : MeasurePreserving (⇑e) volume volume
  --> k : ∀ (z : Fin n → ℝ), e z = z ∘ ⇑σ
  simp only [← k]; /-> ⊢ Integrable (fun z => F (e z)) volume -/ exact (h.integrable_comp_emb e.measurableEmbedding).2 i
def permL (σ : Equiv.Perm (Fin n)) : (Fin n → ℝ) ≃L[ℝ] (Fin n → ℝ) :=
  (LinearEquiv.funCongrLeft ℝ ℝ σ).toContinuousLinearEquiv
lemma grad_perm (σ : Equiv.Perm (Fin n)) (F : (Fin n → ℝ) → ℝ) (z) :
    grad (fun z => F (z ∘ σ)) z = grad F (z ∘ σ) := by
  rw [grad, ← Equiv.sum_comp σ]
  --> ⊢ ∑ i, pd (Pi.single (σ i) 1) (fun z => F (z ∘ ⇑σ)) z ^ 2 = grad F (z ∘ ⇑σ)
  refine sum_congr rfl fun i _ => ?_
  --> i : Fin n;  x✝ : i ∈ univ
  --> ⊢ pd (Pi.single (σ i) 1) (fun z => F (z ∘ ⇑σ)) z ^ 2 = pd (Pi.single i 1) F (z ∘ ⇑σ) ^ 2
  have : permL σ (Pi.single (σ i) 1) = Pi.single i 1 := by ext; /-> ⊢ (permL σ) (Pi.single (σ i) 1) x✝ = Pi.single i 1 x✝ -/ simp [permL, Pi.single_apply]
  show fderiv ℝ (F ∘ permL σ) z _ ^ 2 = fderiv ℝ F (permL σ z) _ ^ 2
  --> ⊢ (fderiv ℝ (F ∘ ⇑(permL σ)) z) (Pi.single (σ i) 1) ^ 2 = (fderiv ℝ F ((permL σ) z)) (Pi.single i 1) ^ 2
  simp [(permL σ).comp_right_fderiv, this]
end

section
variable {F U : (Fin (n+1) → ℝ) → ℝ}
lemma Cc.ins (h : Cc F) (i : Fin (n+1)) {x : (Fin n → ℝ) → ℝ} (c : Continuous x) :
    Cc fun z => F (Fin.insertNth i (x z) z) := by
  obtain ⟨R, k⟩ := compact_iff.1 h.s
  --> R : ℝ;  k : ∀ (z : Fin (n + 1) → ℝ), R ≤ ‖z‖ → F z = 0
  refine ⟨h.c.comp (by fun_prop), compact_iff.2 ⟨R, fun z hz => k _ (hz.trans ?_)⟩⟩
  --> z : Fin n → ℝ;  hz : R ≤ ‖z‖  ⊢ ‖z‖ ≤ ‖i.insertNth (x z) z‖
  refine (pi_norm_le_iff_of_nonneg (norm_nonneg _)).2 fun j => ?_
  --> j : Fin n  ⊢ ‖z j‖ ≤ ‖i.insertNth (x z) z‖
  simpa using norm_le_pi_norm (Fin.insertNth i (x z) z : Fin (n+1) → ℝ) (i.succAbove j)
lemma Cc.pot (h : Cc F) : PotInt F :=
  ⟨(Cc.sum fun i => .sum fun j => h.ins i (continuous_apply j)).int,
    (Cc.sum fun i => h.ins i continuous_const).int, h.int⟩
lemma Cc.pot_eq (h : Cc F) : Pot Z e F =
    (∑ i : Fin (n+1), ∑ j, ∫ z : Fin n → ℝ, F (Fin.insertNth i (z j) z)) -
      2 * Z * (∑ i : Fin (n+1), ∫ z : Fin n → ℝ, F (Fin.insertNth i 0 z)) + e * ∫ z, F z := by
  simp only [Pot, rep, nuc]
  --> ⊢ ((∫ (z : Fin n → ℝ), ∑ i, ∑ j, F (i.insertNth (z j) z)) - 2 * Z * ∫ (z : Fin n → ℝ), ∑ i, F (i.insertNth 0 z)) + e * ∫ (z : Fin (n + 1) → ℝ), F z = …
  rw [integral_finsetSum _ fun i _ => (Cc.sum fun j => h.ins i (continuous_apply j)).int,
    integral_finsetSum _ fun i _ => (h.ins i continuous_const).int,
    sum_congr rfl fun i _ => integral_finsetSum _ fun j _ => (h.ins i (continuous_apply j)).int]

lemma stable_iff (bound : ℝ) : Stable n Z (-2 * bound) ↔
    ∀ ψ : (Fin (n+1) → ℝ) → ℝ, ContDiff ℝ (⊤ : ℕ∞) ψ → HasCompactSupport ψ →
      bound * ∫ z, ψ z ^ 2 ≤ kinetic ψ - Z * atNucleus ψ + repulsion ψ := by
  refine forall₃_congr fun ψ h s => ?_
  --> ψ : (Fin (n + 1) → ℝ) → ℝ;  h : ContDiff ℝ (↑⊤) ψ;  s : HasCompactSupport ψ
  --> ⊢ 0 ≤ En Z (-2 * bound) ψ ↔ bound * ∫ (z : Fin (n + 1) → ℝ), ψ z ^ 2 ≤ kinetic ψ - Z * atNucleus ψ + repulsion ψ
  have : kinetic ψ = (∫ z, grad ψ z) / 2 := by simp only [kinetic, grad, pd, ← sum_div, integral_div]
  rw [En, (Cc.sq ⟨h.continuous, s⟩).pot_eq, this, atNucleus, repulsion]
  --> ⊢ 0 ≤ (∫ (z : Fin (n + 1) → ℝ), grad ψ z) + (((∑ i, ∑ j, ∫ (z : Fin n → ℝ), ψ (i.insertNth (z j) z) ^ 2) - 2 * Z * ∑ i, ∫ (z : Fin n → ℝ), ψ (i.insertNth 0 z) ^ 2) + -2 * bound * ∫ (z : Fin (n + 1) → ℝ), ψ z ^ 2) ↔ … ≤ ((∫ (z : Fin (n + 1) → ℝ), grad ψ z) / 2 - Z * ∑ i, ∫ (z : Fin n → ℝ), ψ (i.insertNth 0 z) ^ 2) + (∑ i, ∑ j, ∫ (z : Fin n → ℝ), ψ (i.insertNth (z j) z) ^ 2) / 2
  constructor <;> intro <;> linarith

lemma pot_lim {B} {f : ℕ → (Fin (n+1) → ℝ) → ℝ} (c : ∀ k, Continuous (f k)) (hB : PotInt B)
    (le : ∀ k z, ‖f k z‖ ≤ B z) (lim : ∀ z, Tendsto (f · z) atTop (𝓝 (F z))) :
    Tendsto (fun k => Pot Z e (f k)) atTop (𝓝 (Pot Z e F)) := by
  refine .add (.sub ?_ (.const_mul _ ?_)) (.const_mul _ ?_)
  --> ⊢ Tendsto (fun k => ∫ (z : Fin n → ℝ), rep (f k) z) atTop (𝓝 (∫ (z : Fin n → ℝ), rep F z))
  · exact tendsto_integral_of_dominated_convergence _
      (fun k => Continuous.aestronglyMeasurable (by unfold rep; fun_prop)) hB.1
      (fun k => .of_forall fun z => norm_sum_le_of_le _ fun _ _ => norm_sum_le_of_le _ fun _ _ => le _ _)
      (.of_forall fun z => tendsto_finsetSum _ fun _ _ => tendsto_finsetSum _ fun _ _ => lim _)
  --> ⊢ Tendsto (fun k => ∫ (z : Fin n → ℝ), nuc (f k) z) atTop (𝓝 (∫ (z : Fin n → ℝ), nuc F z))
  · exact tendsto_integral_of_dominated_convergence _
      (fun k => Continuous.aestronglyMeasurable (by unfold nuc; fun_prop)) hB.2.1
      (fun k => .of_forall fun z => norm_sum_le_of_le _ fun _ _ => le _ _)
      (.of_forall fun z => tendsto_finsetSum _ fun _ _ => lim _)
  --> ⊢ Tendsto (fun k => ∫ (z : Fin (n + 1) → ℝ), f k z) atTop (𝓝 (∫ (z : Fin (n + 1) → ℝ), F z))
  · exact tendsto_integral_of_dominated_convergence _ (fun k => (c k).aestronglyMeasurable) hB.2.2
      (fun k => .of_forall (le k)) (.of_forall lim)

lemma ins_perm (σ : Equiv.Perm (Fin (n+1))) (i) : ∃ τ : Equiv.Perm (Fin n), ∀ (x : ℝ) (z : Fin n → ℝ),
    (Fin.insertNth (σ i) x z : Fin (n+1) → ℝ) ∘ σ = Fin.insertNth i x (z ∘ τ) := by
  choose τ h using fun j => Fin.exists_succAbove_eq (σ.injective.ne (Fin.succAbove_ne i j))
  --> τ : Fin n → Fin n;  h : ∀ (j : Fin n), (σ i).succAbove (τ j) = σ (i.succAbove j)
  have : τ.Injective := fun a b e =>
    Fin.succAbove_right_injective (σ.injective ((h a).symm.trans (e ▸ h b)))
  refine ⟨.ofBijective τ this.bijective_of_finite, fun x z => ?_⟩
  --> x : ℝ;  z : Fin n → ℝ  ⊢ (σ i).insertNth x z ∘ ⇑σ = i.insertNth x (z ∘ ⇑(Equiv.ofBijective τ ⋯))
  rw [Fin.eq_insertNth_iff]
  --> ⊢ ((σ i).insertNth x z ∘ ⇑σ) i = x ∧ i.removeNth ((σ i).insertNth x z ∘ ⇑σ) = z ∘ ⇑(Equiv.ofBijective τ ⋯)
  exact ⟨by simp, by ext j; /-> j : Fin n  ⊢ i.removeNth ((σ i).insertNth x z ∘ ⇑σ) j = (z ∘ ⇑(Equiv.ofBijective τ ⋯)) j -/ simp [Fin.removeNth, ← h]⟩

lemma Cc.perm (h : Cc F) (σ : Equiv.Perm (Fin (n+1))) : Cc fun z => F (z ∘ σ) :=
  ⟨h.c.comp (permL σ).continuous, h.s.comp_homeomorph (permL σ).toHomeomorph⟩

lemma Cc.pot_perm (h : Cc F) (σ : Equiv.Perm (Fin (n+1))) :
    Pot Z e (fun z => F (z ∘ σ)) = Pot Z e F := by
  choose τ k using ins_perm σ
  --> τ : Fin (n + 1) → Equiv.Perm (Fin n)
  --> k : ∀ (i : Fin (n + 1)) (x : ℝ) (z : Fin n → ℝ), (σ i).insertNth x z ∘ ⇑σ = i.insertNth x (z ∘ ⇑(τ i))
  rw [h.pot_eq, (h.perm σ).pot_eq, int_perm σ F]
  --> ⊢ ((∑ i, ∑ j, ∫ (z : Fin n → ℝ), F (i.insertNth (z j) z ∘ ⇑σ)) - 2 * Z * ∑ i, ∫ (z : Fin n → ℝ), F (i.insertNth 0 z ∘ ⇑σ)) + e * ∫ (z : Fin (n + 1) → ℝ), F z = ((∑ i, ∑ j, ∫ (z : Fin n → ℝ), F (i.insertNth (z j) z)) - 2 * Z * ∑ i, ∫ (z : Fin n → ℝ), F (i.insertNth 0 z)) + e * ∫ (z : Fin (n + 1) → ℝ), F z
  congr 2
  --> ⊢ ∑ i, … = ∑ i, …
  · rw [← Equiv.sum_comp σ]
    --> ⊢ ∑ i, ∑ j, ∫ (z : Fin n → ℝ), F ((σ i).insertNth (z j) z ∘ ⇑σ) = …
    refine sum_congr rfl fun i _ => ?_
    --> i : Fin (n + 1);  x✝ : i ∈ univ
    --> ⊢ ∑ j, ∫ (z : Fin n → ℝ), F ((σ i).insertNth (z j) z ∘ ⇑σ) = ∑ j, ∫ (z : Fin n → ℝ), F (i.insertNth (z j) z)
    rw [← Equiv.sum_comp (τ i)]
    --> ⊢ ∑ i_1, ∫ (z : Fin n → ℝ), F ((σ i).insertNth (z ((τ i) i_1)) z ∘ ⇑σ) = …
    simp only [k]
    --> ⊢ ∑ x, ∫ (z : Fin n → ℝ), F (i.insertNth (z ((τ i) x)) (z ∘ ⇑(τ i))) = …
    exact sum_congr rfl fun j _ => int_perm (τ i) fun z => F (Fin.insertNth i (z j) z)
  --> ⊢ 2 * Z * ∑ i, ∫ (z : Fin n → ℝ), F (i.insertNth 0 z ∘ ⇑σ) = 2 * Z * ∑ i, ∫ (z : Fin n → ℝ), F (i.insertNth 0 z)
  · rw [← Equiv.sum_comp σ]
    --> ⊢ 2 * Z * ∑ i, ∫ (z : Fin n → ℝ), F ((σ i).insertNth 0 z ∘ ⇑σ) = …
    simp only [k]; congr 1
    --> ⊢ ∑ x, ∫ (z : Fin n → ℝ), F (x.insertNth 0 (z ∘ ⇑(τ x))) = ∑ i, ∫ (z : Fin n → ℝ), F (i.insertNth 0 z)
    exact sum_congr rfl fun i _ => int_perm (τ i) fun z => F (Fin.insertNth i 0 z)

/-- It is enough to bound the energy of symmetric functions. -/
theorem stable_of_symm (H : ∀ U : (Fin (n+1) → ℝ) → ℝ, ContDiff ℝ 1 U → HasCompactSupport U →
    Symm U → 0 ≤ En Z e U) : Stable n Z e := by
  intro ψ h s
  --> ψ : (Fin (n + 1) → ℝ) → ℝ;  h : ContDiff ℝ (↑⊤) ψ;  s : HasCompactSupport ψ  ⊢ 0 ≤ En Z e ψ
  have h : ContDiff ℝ 1 ψ := h.of_le (by simp)
  have c : Cc ψ := ⟨h.continuous, s⟩
  let f (σ : Equiv.Perm (Fin (n+1))) (z : Fin (n+1) → ℝ) := ψ (z ∘ σ)
  have hf σ : ContDiff ℝ 1 (f σ) := h.comp (permL σ).contDiff
  have cf σ : Cc (f σ) := c.perm σ
  let ρ z := ∑ σ, f σ z ^ 2
  have cρ : Cc ρ := .sum fun σ => (cf σ).sq
  have ρ0 z : 0 ≤ ρ z := sum_nonneg fun _ _ => sq_nonneg _
  have cg σ : Cc (grad (f σ)) := .sum fun i => (Cc.pd (hf σ) (cf σ).s _).sq
  have key (ε : ℝ) (hε : 0 < ε) :
      0 ≤ (∫ z, ∑ σ, grad (f σ) z) + Pot Z e fun z => (√(ρ z + ε ^ 2) - ε) ^ 2 := by
    have p z : 0 < ρ z + ε ^ 2 := by have := ρ0 z; /-> this : 0 ≤ ρ z -/ positivity
    refine (H (fun z => √(ρ z + ε ^ 2) - ε) ((((ContDiff.sum fun σ _ => (hf σ).pow 2).add
      contDiff_const).sqrt fun z => (p z).ne').sub contDiff_const)
      (cρ.s.comp_left (g := fun x => √(x + ε ^ 2) - ε) (by simp [hε.le])) fun σ z => ?_).trans ?_
    --> σ : Equiv.Perm (Fin (n + 1));  z : Fin (n + 1) → ℝ
    --> ⊢ (fun z => √(ρ z + ε ^ 2) - ε) (z ∘ ⇑σ) = (fun z => √(ρ z + ε ^ 2) - ε) z
    · have : ρ (z ∘ σ) = ρ z := Equiv.sum_comp (Equiv.mulLeft σ) fun σ => f σ z ^ 2
      simp only [this]
    --> ⊢ (En Z e fun z => √(ρ z + ε ^ 2) - ε) ≤ …
    refine add_le_add_left (integral_mono_of_nonneg (.of_forall fun z => sum_nonneg fun _ _ => sq_nonneg _)
      (Cc.sum cg).int (.of_forall fun z => ?_)) _
    --> z : Fin (n + 1) → ℝ  ⊢ grad (fun z => √(ρ z + ε ^ 2) - ε) z ≤ (fun z => ∑ i, grad (f i) z) z
    simp only [grad]; rw [sum_comm]
    --> ⊢ ∑ i, pd (Pi.single i 1) (fun z => √(ρ z + ε ^ 2) - ε) z ^ 2 ≤ ∑ y, ∑ x, pd (Pi.single y 1) (f x) z ^ 2
    refine sum_le_sum fun i _ => ?_
    --> i : Fin (n + 1);  x✝ : i ∈ univ
    --> ⊢ pd (Pi.single i 1) (fun z => √(ρ z + ε ^ 2) - ε) z ^ 2 ≤ ∑ x, pd (Pi.single i 1) (f x) z ^ 2
    have d := (((HasFDerivAt.fun_sum (u := univ) fun σ _ =>
      ((hf σ).differentiable one_ne_zero z).hasFDerivAt.pow 2).add_const (ε ^ 2)).sqrt (p z).ne').sub_const ε
    --> d : HasFDerivAt (fun x => √(∑ i, f i x ^ 2 + ε ^ 2) - ε) ((1 / (2 * √(∑ i, f i z ^ 2 + ε ^ 2))) • ∑ i, (2 • f i z ^ (2 - 1)) • fderiv ℝ (f i) z) z
    have : pd (Pi.single i 1) (fun z => √(ρ z + ε ^ 2) - ε) z =
        (∑ σ, f σ z * pd (Pi.single i 1) (f σ) z) / √(ρ z + ε ^ 2) := by
      rw [pd, d.fderiv]; simp [pd, mul_assoc, ← mul_sum, ρ]; /-> ⊢ (√(∑ i, f i z ^ 2 + ε ^ 2))⁻¹ * ∑ i_1, f i_1 z * (fderiv ℝ (f i_1) z) (Pi.single i 1) = (∑ σ, f σ z * (fderiv ℝ (f σ) z) (Pi.single i 1)) / √(∑ σ, f σ z ^ 2 + ε ^ 2) -/ ring
    rw [this, div_pow, Real.sq_sqrt (p z).le, div_le_iff₀' (p z)]
    --> ⊢ (∑ σ, f σ z * pd (Pi.single i 1) (f σ) z) ^ 2 ≤ (ρ z + ε ^ 2) * ∑ x, pd (Pi.single i 1) (f x) z ^ 2
    exact (sum_mul_sq_le_sq_mul_sq _ _ _).trans (mul_le_mul_of_nonneg_right
      (le_add_of_nonneg_right (sq_nonneg _)) (sum_nonneg fun _ _ => sq_nonneg _))
  obtain ⟨ε, -, hε, lim⟩ := exists_seq_strictAnti_tendsto (0:ℝ)
  --> ε : ℕ → ℝ;  hε : ∀ (n : ℕ), 0 < ε n;  lim : Tendsto ε atTop (𝓝 0)
  have := cρ.c
  --> this : Continuous ρ
  have i := ge_of_tendsto' ((pot_lim (Z := Z) (e := e) (F := ρ)
    (f := fun k z => (√(ρ z + ε k ^ 2) - ε k) ^ 2) (fun k => by fun_prop) cρ.pot (fun k z => ?_)
    fun z => ?_).const_add _) fun k => key _ (hε k)
  --> i : 0 ≤ (∫ (z : Fin (n + 1) → ℝ), ∑ σ, grad (f σ) z) + Pot Z e ρ
  · have e1 : Pot Z e ρ = ∑ σ, Pot Z e fun z => f σ z ^ 2 := by
      have a : rep ρ = fun z => ∑ σ, rep (fun z => f σ z ^ 2) z := by
        ext; /-> x✝ : Fin n → ℝ  ⊢ rep ρ x✝ = ∑ σ, rep (fun z => f σ z ^ 2) x✝ -/ exact (sum_congr rfl fun _ _ => sum_comm).trans sum_comm
      have b : nuc ρ = fun z => ∑ σ, nuc (fun z => f σ z ^ 2) z := by ext; /-> x✝ : Fin n → ℝ  ⊢ nuc ρ x✝ = ∑ σ, nuc (fun z => f σ z ^ 2) x✝ -/ exact sum_comm
      rw [Pot, a, b, integral_finsetSum _ fun σ _ => (cf σ).sq.pot.1,
        integral_finsetSum _ fun σ _ => (cf σ).sq.pot.2.1, integral_finsetSum _ fun σ _ => (cf σ).sq.int]
      --> ⊢ ((∑ i, ∫ (a : Fin n → ℝ), rep (fun z => f i z ^ 2) a) - 2 * Z * ∑ i, ∫ (a : Fin n → ℝ), nuc (fun z => f i z ^ 2) a) + e * ∑ i, ∫ (a : Fin (n + 1) → ℝ), f i a ^ 2 = ∑ σ, Pot Z e fun z => f σ z ^ 2
      simp only [Pot, sum_add_distrib, sum_sub_distrib, mul_sum]
    have e2 σ : (Pot Z e fun z => f σ z ^ 2) = Pot Z e fun z => ψ z ^ 2 := c.sq.pot_perm σ
    have e3 σ : ∫ z, grad (f σ) z = ∫ z, grad ψ z := by simp only [f, grad_perm, int_perm]
    rw [e1, integral_finsetSum _ fun σ _ => (cg σ).int, ← sum_add_distrib] at i
    --> i : 0 ≤ ∑ x, ((∫ (a : Fin (n + 1) → ℝ), grad (f x) a) + Pot Z e fun z => f x z ^ 2)
    simp only [e2, e3, sum_const, nsmul_eq_mul] at i
    --> i : 0 ≤ ↑(#univ) * ((∫ (z : Fin (n + 1) → ℝ), grad ψ z) + Pot Z e fun z => ψ z ^ 2)
    exact nonneg_of_mul_nonneg_right i (by simp [Fintype.card_pos])
  --> k : ℕ;  z : Fin (n + 1) → ℝ  ⊢ ‖(√(ρ z + ε k ^ 2) - ε k) ^ 2‖ ≤ ρ z
  · have a := Real.sq_sqrt (add_nonneg (ρ0 z) (sq_nonneg (ε k)))
    --> a : √(ρ z + ε k ^ 2) ^ 2 = ρ z + ε k ^ 2
    have b : ε k ≤ √(ρ z + ε k ^ 2) := Real.le_sqrt_of_sq_le (by linarith [ρ0 z])
    rw [Real.norm_of_nonneg (sq_nonneg _)]; /-> ⊢ (√(ρ z + ε k ^ 2) - ε k) ^ 2 ≤ ρ z -/ nlinarith [hε k]
  --> z : Fin (n + 1) → ℝ  ⊢ Tendsto (fun x => (√(ρ z + ε x ^ 2) - ε x) ^ 2) atTop (𝓝 (ρ z))
  · simpa [ρ0 z] using (((lim.pow 2).const_add (ρ z)).sqrt.sub lim).pow 2

def bump (n k : ℕ) : ContDiffBump (0 : Fin n → ℝ) :=
  ⟨1 / (k + 1), 2 * (1 / (k + 1)), by positivity, lt_two_mul_self (by positivity)⟩
def moll (k : ℕ) (g : (Fin n → ℝ) → ℝ) : (Fin n → ℝ) → ℝ := (bump n k).normed volume ⋆ g
lemma bump_lim : Tendsto (fun k => (bump n k).rOut) atTop (𝓝 0) := by
  simpa [bump] using (tendsto_one_div_add_atTop_nhds_zero_nat (𝕜 := ℝ)).const_mul 2

lemma moll_bound {g : (Fin n → ℝ) → ℝ} (s : HasCompactSupport g) {C} (h : ∀ z, ‖g z‖ ≤ C) :
    ∃ B, Cc B ∧ ∀ k z, ‖moll k g z ^ 2‖ ≤ B z := by
  obtain ⟨R, s⟩ := compact_iff.1 s
  --> R : ℝ;  s : ∀ (z : Fin n → ℝ), R ≤ ‖z‖ → g z = 0
  have c0 := (norm_nonneg _).trans (h 0)
  --> c0 : 0 ≤ C
  refine ⟨fun z => (C * max 0 (R + 3 - ‖z‖)) ^ 2, ⟨by fun_prop,
    compact_iff.2 ⟨R + 3, fun z hz => by simp [hz]⟩⟩, fun k z => ?_⟩
  --> k : ℕ;  z : Fin n → ℝ  ⊢ ‖moll k g z ^ 2‖ ≤ (fun z => (C * max 0 (R + 3 - ‖z‖)) ^ 2) z
  rw [norm_pow]; refine pow_le_pow_left₀ (norm_nonneg _) ?_ 2
  --> ⊢ ‖moll k g z‖ ≤ C * max 0 (R + 3 - ‖z‖)
  refine (norm_integral_le_of_norm_le ((bump n k).integrable_normed.mul_const (C * max 0 (R + 3 - ‖z‖)))
    (.of_forall fun t => ?_)).trans_eq (by rw [integral_mul_const, (bump n k).integral_normed, one_mul])
  --> t : Fin n → ℝ
  --> ⊢ ‖((ContinuousLinearMap.lsmul ℝ ℝ) ((bump n k).normed volume t)) (g (z - t))‖ ≤ (bump n k).normed volume t * (C * max 0 (R + 3 - ‖z‖))
  simp only [ContinuousLinearMap.lsmul_apply, norm_smul, Real.norm_of_nonneg ((bump n k).nonneg_normed _)]
  --> ⊢ (bump n k).normed volume t * ‖g (z - t)‖ ≤ (bump n k).normed volume t * (C * max 0 (R + 3 - ‖z‖))
  by_cases ht : (bump n k).normed volume t = 0
  --> ht : (bump n k).normed volume t = 0
  · simp [ht]
  --> ht : ¬(bump n k).normed volume t = 0
  refine mul_le_mul_of_nonneg_left ?_ ((bump n k).nonneg_normed _)
  --> ⊢ ‖g (z - t)‖ ≤ C * max 0 (R + 3 - ‖z‖)
  rw [← ne_eq, ← Function.mem_support, (bump n k).support_normed_eq, mem_ball_zero_iff] at ht
  --> ht : ‖t‖ < (bump n k).rOut
  have : (bump n k).rOut ≤ 2 := by simp [bump, inv_le_one_iff₀]
  rcases le_total R ‖z - t‖ with r | r
  --> r : R ≤ ‖z - t‖
  · rw [s _ r, norm_zero]; /-> ⊢ 0 ≤ C * max 0 (R + 3 - ‖z‖) -/ positivity
  --> r : ‖z - t‖ ≤ R
  · exact (h _).trans (le_mul_of_one_le_right c0 (le_max_of_le_right (by linarith [norm_sub_norm_le z t])))

lemma Stable.lip (H : Stable n Z e) {K} (l : LipschitzWith K U) (s : HasCompactSupport U) :
    0 ≤ En Z e U := by
  have c : Cc U := ⟨l.continuous, s⟩
  have sm k : ContDiff ℝ (⊤ : ℕ∞) (moll k U) :=
    (bump _ k).hasCompactSupport_normed.contDiff_convolution_left _ (bump _ k).contDiff_normed
      c.int.locallyIntegrable
  have sp k : HasCompactSupport (moll k U) := (bump _ k).hasCompactSupport_normed.convolution _ s
  have cp k v := Cc.pd ((sm k).of_le (by simp)) (sp k) v
  --> cp : ∀ (k : ℕ) (v : Fin (n + 1) → ℝ), Cc (pd v (moll k U))
  refine ge_of_tendsto' (x := atTop) (.add ?_ ?_) fun k => H _ (sm k) (sp k)
  swap
  --> ⊢ Tendsto (fun k => Pot Z e fun z => moll k U z ^ 2) atTop (𝓝 (Pot Z e fun z => U z ^ 2))
  · obtain ⟨C, h⟩ := s.exists_bound_of_continuous c.c
    --> C : ℝ;  h : ∀ (x : Fin (n + 1) → ℝ), ‖U x‖ ≤ C
    obtain ⟨B, hB, le⟩ := moll_bound s h
    --> B : (Fin (n + 1) → ℝ) → ℝ;  hB : Cc B;  le : ∀ (k : ℕ) (z : Fin (n + 1) → ℝ), ‖moll k U z ^ 2‖ ≤ B z
    exact pot_lim (fun k => (sm k).continuous.pow 2) hB.pot le fun z =>
      (ContDiffBump.convolution_tendsto_right_of_continuous bump_lim c.c z).pow 2
  --> ⊢ Tendsto (fun k => ∫ (z : Fin (n + 1) → ℝ), grad (moll k U) z) atTop (𝓝 (∫ (z : Fin (n + 1) → ℝ), grad U z))
  have bd v z : ‖pd v U z‖ ≤ K * ‖v‖ := (fderiv ℝ U z).le_of_opNorm_le (norm_fderiv_le_of_lipschitz ℝ l) v
  have me v : Measurable (pd v U) := measurable_fderiv_apply_const ℝ U v
  have lp v p : MemLp (pd v U) p :=
    (s.fderiv_apply ℝ v).memLp_of_bound (me v).aestronglyMeasurable _ (.of_forall (bd v))
  simp only [grad]
  --> ⊢ Tendsto (fun k => ∫ (z : Fin (n + 1) → ℝ), ∑ i, pd (Pi.single i 1) (moll k U) z ^ 2) atTop (𝓝 (∫ (z : Fin (n + 1) → ℝ), ∑ i, pd (Pi.single i 1) U z ^ 2))
  rw [integral_finsetSum _ fun i _ => (lp _ 2).integrable_sq,
    funext fun k => integral_finsetSum univ fun i _ => (cp k (Pi.single i 1)).sq.int]
  --> ⊢ Tendsto (fun k => ∑ i, ∫ (a : Fin (n + 1) → ℝ), pd (Pi.single i 1) (moll k U) a ^ 2 ∂volume) atTop (𝓝 (∑ i, ∫ (a : Fin (n + 1) → ℝ), pd (Pi.single i 1) U a ^ 2))
  refine tendsto_finsetSum _ fun i _ => ?_
  --> i : Fin (n + 1);  x✝ : i ∈ univ
  --> ⊢ Tendsto (fun k => …) atTop (𝓝 (∫ (a : Fin (n + 1) → ℝ), pd (Pi.single i 1) U a ^ 2))
  generalize (Pi.single i 1 : Fin (n+1) → ℝ) = v
  --> v : Fin (n + 1) → ℝ
  --> ⊢ Tendsto (fun k => ∫ (a : Fin (n + 1) → ℝ), pd v (moll k U) a ^ 2 ∂volume) atTop (𝓝 (∫ (a : Fin (n + 1) → ℝ), pd v U a ^ 2))
  have eq k z : pd v (moll k U) z = moll k (pd v U) z := by
    have line {f : (Fin (n+1) → ℝ) → ℝ} {z} (d : DifferentiableAt ℝ f z) :
        HasDerivAt (fun s : ℝ => f (z + s • v)) (pd v f z) 0 := d.hasFDerivAt.hasLineDerivAt v
    refine (line ((sm k).differentiable (by simp) z)).unique ?_
    --> ⊢ HasDerivAt (fun s => moll k U (z + s • v)) (moll k (pd v U) z) 0
    have cb := (bump (n+1) k).continuous_normed (μ := volume)
    --> cb : Continuous ((bump (n + 1) k).normed volume)
    have := c.c
    --> this : Continuous U
    simp only [moll, convolution_lsmul, smul_eq_mul, add_sub_right_comm z]
    --> ⊢ HasDerivAt (fun s => ∫ (t : Fin (n + 1) → ℝ), (bump (n + 1) k).normed volume t * U (z - t + s • v)) (∫ (t : Fin (n + 1) → ℝ), (bump (n + 1) k).normed volume t * pd v U (z - t)) 0
    refine (hasDerivAt_integral_of_dominated_loc_of_lip (s := Set.univ)
      (F := fun (s : ℝ) t => (bump _ k).normed volume t * U (z - t + s • v))
      (F' := fun t => (bump _ k).normed volume t * pd v U (z - t))
      (bound := fun t => (bump _ k).normed volume t * (K * ‖v‖)) univ_mem
      (.of_forall fun _ => Continuous.aestronglyMeasurable (by fun_prop))
      (Cc.int ⟨by fun_prop, (bump _ k).hasCompactSupport_normed.mul_right⟩)
      (Measurable.aestronglyMeasurable (by fun_prop)) (.of_forall fun t => ?_)
      ((bump _ k).integrable_normed.mul_const _) ?_).2
    --> t : Fin (n + 1) → ℝ
    --> ⊢ LipschitzOnWith (Real.nnabs ((bump (n + 1) k).normed volume t * (↑K * ‖v‖))) (fun x => (bump (n + 1) k).normed volume t * U (z - t + x • v)) Set.univ
    · refine .of_dist_le_mul fun x _ y _ => ?_
      --> x : ℝ;  x✝¹ : x ∈ Set.univ;  y : ℝ;  x✝ : y ∈ Set.univ
      --> ⊢ dist ((bump (n + 1) k).normed volume t * U (z - t + x • v)) ((bump (n + 1) k).normed volume t * U (z - t + y • v)) ≤ ↑… * dist x y
      have := l.dist_le_mul (z - t + x • v) (z - t + y • v)
      --> this : dist (U (z - t + x • v)) (U (z - t + y • v)) ≤ ↑K * dist (z - t + x • v) (z - t + y • v)
      simp only [dist_eq_norm, add_sub_add_left_eq_sub, ← sub_smul, norm_smul, Real.norm_eq_abs] at this
      --> this : |U (z - t + x • v) - U (z - t + y • v)| ≤ ↑K * (|x - y| * ‖v‖)
      simp only [Real.dist_eq, ← mul_sub, abs_mul, Real.coe_nnabs, NNReal.abs_eq, abs_norm, mul_assoc]
      --> ⊢ |(bump (n + 1) k).normed volume t| * |U (z - t + x • v) - U (z - t + y • v)| ≤ |(bump (n + 1) k).normed volume t| * (↑K * (‖v‖ * |x - y|))
      exact mul_le_mul_of_nonneg_left (by linarith) (abs_nonneg _)
    --> ⊢ ∀ᵐ (a : Fin (n + 1) → ℝ), HasDerivAt (fun x => (bump (n + 1) k).normed volume a * U (z - a + x • v)) ((bump (n + 1) k).normed volume a * pd v U (z - a)) 0
    · filter_upwards [(Measure.measurePreserving_sub_left volume z).quasiMeasurePreserving.ae
        l.ae_differentiableAt] with t ht using (line ht).const_mul _
  obtain ⟨B, hB, le⟩ := moll_bound (g := pd v U) (s.fderiv_apply ℝ v) (bd v)
  --> B : (Fin (n + 1) → ℝ) → ℝ;  hB : Cc B
  --> le : ∀ (k : ℕ) (z : Fin (n + 1) → ℝ), ‖moll k (pd v U) z ^ 2‖ ≤ B z
  refine tendsto_integral_of_dominated_convergence B (fun k => (cp k v).sq.int.1) hB.int
    (fun k => .of_forall fun z => eq k z ▸ le k z) ?_
  --> ⊢ ∀ᵐ (a : Fin (n + 1) → ℝ), Tendsto (fun n_1 => pd v (moll n_1 U) a ^ 2) atTop (𝓝 (pd v U a ^ 2))
  filter_upwards [ContDiffBump.ae_convolution_tendsto_right_of_locallyIntegrable (K := 2) bump_lim
    (.of_forall fun _ => le_rfl) ((lp v 1).locallyIntegrable le_rfl)] with z hz
  --> z : Fin (n + 1) → ℝ
  --> hz : Tendsto (fun i => ((bump (n + 1) i).normed volume ⋆[ContinuousLinearMap.lsmul ℝ ℝ, volume] pd v U) z) atTop (𝓝 (pd v U z))
  --> ⊢ Tendsto (fun n_1 => pd v (moll n_1 U) z ^ 2) atTop (𝓝 (pd v U z ^ 2))
  simp only [eq]; /-> ⊢ Tendsto (fun n_1 => moll n_1 (pd v U) z ^ 2) atTop (𝓝 (pd v U z ^ 2)) -/ exact hz.pow 2

lemma lip_of_compact (l : LocallyLipschitz U) (s : HasCompactSupport U) : ∃ K, LipschitzWith K U := by
  obtain ⟨C, h⟩ := s.exists_bound_of_continuous l.continuous
  --> C : ℝ;  h : ∀ (x : Fin (n + 1) → ℝ), ‖U x‖ ≤ C
  have c0 := (norm_nonneg _).trans (h 0)
  --> c0 : 0 ≤ C
  obtain ⟨R, s⟩ := compact_iff.1 s
  --> R : ℝ;  s : ∀ (z : Fin (n + 1) → ℝ), R ≤ ‖z‖ → U z = 0
  obtain ⟨K, k⟩ := l.locallyLipschitzOn.exists_lipschitzOnWith_of_compact
    (isCompact_closedBall (0 : Fin (n+1) → ℝ) (R + 1))
  --> K : NNReal;  k : LipschitzOnWith K U (Metric.closedBall 0 (R + 1))
  refine ⟨_, .of_dist_le' (K := K + 2 * C) fun x y => ?_⟩
  --> x y : Fin (n + 1) → ℝ  ⊢ dist (U x) (U y) ≤ (↑K + 2 * C) * dist x y
  have d0 := dist_nonneg (x := x) (y := y)
  --> d0 : 0 ≤ dist x y
  rcases le_total 1 (dist x y) with d | d
  --> d : 1 ≤ dist x y
  · nlinarith [dist_le_norm_add_norm (U x) (U y), h x, h y, K.coe_nonneg]
  --> d : dist x y ≤ 1
  have := abs_le.1 ((abs_norm_sub_norm_le x y).trans (dist_eq_norm x y ▸ d))
  --> this : -1 ≤ ‖x‖ - ‖y‖ ∧ ‖x‖ - ‖y‖ ≤ 1
  by_cases o : ‖x‖ ≤ R + 1 ∧ ‖y‖ ≤ R + 1
  --> o : ‖x‖ ≤ R + 1 ∧ ‖y‖ ≤ R + 1
  · nlinarith [k.dist_le_mul x (by simpa using o.1) y (by simpa using o.2)]
  --> o : ¬(‖x‖ ≤ R + 1 ∧ ‖y‖ ≤ R + 1)
  · rw [s x (by grind), s y (by grind), dist_self]; /-> ⊢ 0 ≤ (↑K + 2 * C) * dist x y -/ positivity

lemma Stable.loc (H : Stable n Z e) (l : LocallyLipschitz U) (ig : Integrable (grad U))
    (ip : PotInt fun z => U z ^ 2) : 0 ≤ En Z e U := by
  let χ := bump (n+1) 0
  let g (k : ℕ) (z : Fin (n+1) → ℝ) := χ ((1 / (k + 1) : ℝ) • z)
  have sg k : ContDiff ℝ 1 (g k) := χ.contDiff.comp (by fun_prop)
  have sp k : HasCompactSupport fun z => g k z * U z :=
    (χ.hasCompactSupport.comp_smul (c := (1 / (k + 1) : ℝ)) (by positivity)).mul_right
  choose K lip using fun k => lip_of_compact (U := fun z => g k z * U z)
    ((contDiff_mul (𝕜 := ℝ) (𝔸 := ℝ)).locallyLipschitz.comp ((sg k).locallyLipschitz.prodMk l)) (sp k)
  --> K : ℕ → NNReal;  lip : ∀ (k : ℕ), LipschitzWith (K k) fun z => g k z * U z
  have ev z : ∀ᶠ k in atTop, (fun z => g k z * U z) =ᶠ[𝓝 z] U := by
    have := (tendsto_one_div_add_atTop_nhds_zero_nat (𝕜 := ℝ)).smul_const z
    --> this : Tendsto (fun x => (1 / (↑x + 1)) • z) atTop (𝓝 (0 • z))
    rw [zero_smul] at this
    --> this : Tendsto (fun x => (1 / (↑x + 1)) • z) atTop (𝓝 0)
    filter_upwards [this.eventually χ.eventuallyEq_one.eventually_nhds] with k hk
    --> k : ℕ;  hk : ∀ᶠ (x : Fin (n + 1) → ℝ) in 𝓝 ((1 / (↑k + 1)) • z), ↑χ x = 1 x
    filter_upwards [((continuous_const_smul (1 / (k + 1) : ℝ)).tendsto z).eventually hk] with y hy
    --> y : Fin (n + 1) → ℝ;  hy : ↑χ ((1 / (↑k + 1)) • y) = 1 ((1 / (↑k + 1)) • y)  ⊢ g k y * U y = U y
    simp only [g, hy, Pi.one_apply, one_mul]
  have g1 k z : g k z ^ 2 ≤ 1 := pow_le_one₀ χ.nonneg χ.le_one
  refine ge_of_tendsto' (x := atTop) (.add ?_ ?_) fun k => H.lip (lip k) (sp k)
  swap
  --> ⊢ Tendsto (fun k => Pot Z e fun z => (g k z * U z) ^ 2) atTop (𝓝 (Pot Z e fun z => U z ^ 2))
  · refine pot_lim (fun k => (lip k).continuous.pow 2) ip (fun k z => ?_) fun z =>
      tendsto_nhds_of_eventually_eq ((ev z).mono fun k hk => congrArg (· ^ 2) hk.self_of_nhds)
    --> k : ℕ;  z : Fin (n + 1) → ℝ  ⊢ ‖(g k z * U z) ^ 2‖ ≤ U z ^ 2
    rw [Real.norm_of_nonneg (sq_nonneg _), mul_pow]; /-> ⊢ g k z ^ 2 * U z ^ 2 ≤ U z ^ 2 -/ exact mul_le_of_le_one_left (sq_nonneg _) (g1 _ _)
  --> ⊢ Tendsto (fun k => ∫ (z : Fin (n + 1) → ℝ), grad (fun z => g k z * U z) z) atTop (𝓝 (∫ (z : Fin (n + 1) → ℝ), grad U z))
  obtain ⟨L, hL⟩ := ContDiff.lipschitzWith_of_hasCompactSupport χ.hasCompactSupport
    (χ.contDiff (n := 1)) (by simp)
  --> L : NNReal;  hL : LipschitzWith L ↑χ
  have gl k : LipschitzWith L (g k) := (hL.comp (lipschitzWith_smul (1 / (k + 1) : ℝ))).weaken
    (mul_le_of_le_one_right' (by
      --> k : ℕ  ⊢ ‖1 / (↑k + 1)‖₊ ≤ 1
      rw [← NNReal.coe_le_coe, coe_nnnorm, Real.norm_of_nonneg (by positivity)]
      --> ⊢ 1 / (↑k + 1) ≤ ↑1
      simp [inv_le_one_iff₀]))
  refine tendsto_integral_of_dominated_convergence
    (fun z => 2 * grad U z + ∑ _i : Fin (n+1), 2 * L ^ 2 * U z ^ 2)
    (fun k => (Finset.measurable_sum _ fun i _ =>
      (measurable_fderiv_apply_const ℝ _ _).pow_const 2).aestronglyMeasurable)
    ((ig.const_mul _).add (integrable_finsetSum _ fun _ _ => ip.2.2.const_mul _)) (fun k => ?_)
    (.of_forall fun z => tendsto_nhds_of_eventually_eq ((ev z).mono fun k hk => by
      --> z : Fin (n + 1) → ℝ;  k : ℕ;  hk : (fun z => g k z * U z) =ᶠ[𝓝 z] U
      --> ⊢ grad (fun z => g k z * U z) z = grad U z
      simp only [grad, pd, hk.fderiv_eq]))
  --> k : ℕ
  --> ⊢ ∀ᵐ (a : Fin (n + 1) → ℝ), ‖grad (fun z => g k z * U z) a‖ ≤ 2 * grad U a + ∑ _i, 2 * ↑L ^ 2 * U a ^ 2
  filter_upwards [ae_all_iff.2 fun k => (lip k).ae_differentiableAt (μ := volume)] with z hz
  --> z : Fin (n + 1) → ℝ;  hz : ∀ (i : ℕ), DifferentiableAt ℝ (fun z => g i z * U z) z
  --> ⊢ ‖grad (fun z => g k z * U z) z‖ ≤ 2 * grad U z + ∑ _i, 2 * ↑L ^ 2 * U z ^ 2
  obtain ⟨j, hj⟩ := (ev z).exists
  --> j : ℕ;  hj : (fun z => g j z * U z) =ᶠ[𝓝 z] U
  have d := hj.differentiableAt_iff.1 (hz j)
  --> d : DifferentiableAt ℝ U z
  rw [grad, grad, mul_sum, ← sum_add_distrib]
  --> ⊢ ‖∑ i, pd (Pi.single i 1) (fun z => g k z * U z) z ^ 2‖ ≤ ∑ x, (2 * pd (Pi.single x 1) U z ^ 2 + 2 * ↑L ^ 2 * U z ^ 2)
  refine norm_sum_le_of_le _ fun i _ => ?_
  --> i : Fin (n + 1);  x✝ : i ∈ univ
  --> ⊢ ‖pd (Pi.single i 1) (fun z => g k z * U z) z ^ 2‖ ≤ 2 * pd (Pi.single i 1) U z ^ 2 + 2 * ↑L ^ 2 * U z ^ 2
  have b := (fderiv ℝ (g k) z).le_of_opNorm_le (norm_fderiv_le_of_lipschitz ℝ (gl k)) (Pi.single i 1)
  --> b : ‖(fderiv ℝ (g k) z) (Pi.single i 1)‖ ≤ ↑L * ‖Pi.single i 1‖
  rw [Pi.norm_single, norm_one, mul_one] at b
  --> b : ‖(fderiv ℝ (g k) z) (Pi.single i 1)‖ ≤ ↑L
  have b := sq_le_sq' (abs_le.1 b).1 (abs_le.1 b).2
  --> b : (fderiv ℝ (g k) z) (Pi.single i 1) ^ 2 ≤ ↑L ^ 2
  rw [Real.norm_of_nonneg (sq_nonneg _), pd, pd, fderiv_fun_mul ((sg k).differentiable one_ne_zero z) d]
  --> ⊢ (g k z • fderiv ℝ U z + U z • fderiv ℝ (g k) z) (Pi.single i 1) ^ 2 ≤ 2 * (fderiv ℝ U z) (Pi.single i 1) ^ 2 + 2 * ↑L ^ 2 * U z ^ 2
  simp
  --> ⊢ (g k z * (fderiv ℝ U z) (Pi.single i 1) + U z * (fderiv ℝ (g k) z) (Pi.single i 1)) ^ 2 ≤ …
  linarith [sq_nonneg (g k z * fderiv ℝ U z (Pi.single i 1) - U z * fderiv ℝ (g k) z (Pi.single i 1)),
    mul_le_mul_of_nonneg_right b (sq_nonneg (U z)),
    mul_le_mul_of_nonneg_right (g1 k z) (sq_nonneg (fderiv ℝ U z (Pi.single i 1)))]
end

lemma sort_lip : LipschitzWith 1 fun z : Fin n → ℝ => z ∘ Tuple.sort z := by
  have key (x y : Fin n → ℝ) j : x (Tuple.sort x j) - y (Tuple.sort y j) ≤ dist x y := by
    obtain ⟨a, h1, h2⟩ : ∃ a, j ≤ a ∧ (Tuple.sort y).symm (Tuple.sort x a) ≤ j := by
      by_contra! h
      --> h : ∀ (a : Fin n), j ≤ a → j < (Equiv.symm (Tuple.sort y)) ((Tuple.sort x) a)  ⊢ False
      have := card_le_card_of_injOn (s := Ici j) (t := Ioi j) (fun a => (Tuple.sort y).symm (Tuple.sort x a))
        (fun a ha => by simpa using h a (by simpa using ha)) fun _ _ _ _ e => by simpa using e
      --> this : #(Ici j) ≤ #(Ioi j)
      simp at this; /-> this : n ≤ n - 1 - ↑j + ↑j -/ omega
    have i1 := Tuple.monotone_sort x h1
    --> i1 : (x ∘ ⇑(Tuple.sort x)) j ≤ (x ∘ ⇑(Tuple.sort x)) a
    have i2 := Tuple.monotone_sort y h2
    --> i2 : (y ∘ ⇑(Tuple.sort y)) ((Equiv.symm (Tuple.sort y)) ((Tuple.sort x) a)) ≤ (y ∘ ⇑(Tuple.sort y)) j
    simp only [Function.comp, Equiv.apply_symm_apply] at i1 i2
    --> i1 : x ((Tuple.sort x) j) ≤ x ((Tuple.sort x) a);  i2 : y ((Tuple.sort x) a) ≤ y ((Tuple.sort y) j)
    linarith [(abs_le.1 (dist_le_pi_dist x y (Tuple.sort x a))).2]
  exact .mk_one fun x y => (dist_pi_le_iff dist_nonneg).2 fun j =>
    abs_sub_le_iff.2 ⟨key x y j, dist_comm x y ▸ key y x j⟩

end Atom
end

/-! ## Integrals of symmetric functions, as sums over the sectors -/
noncomputable section
namespace Atom
open Finset Filter Topology
open scoped ENNReal

variable {n k m : ℕ}

def Ch (n k : ℕ) : Set (Sp n) := {z | StrictMono z ∧ (∀ i : Fin n, i < k → z i < 0) ∧ ∀ i : Fin n, k ≤ i → 0 < z i}
def Cl (n k : ℕ) : Set (Sp n) := {z | Monotone z ∧ (∀ i : Fin n, i < k → z i ≤ 0) ∧ ∀ i : Fin n, k ≤ i → 0 ≤ z i}
lemma Ch_sub : Ch n k ⊆ Cl n k := fun _ h =>
  ⟨h.1.monotone, fun i hi => (h.2.1 i hi).le, fun i hi => (h.2.2 i hi).le⟩
lemma Ch_open : IsOpen (Ch n k) := by
  simp only [Ch, StrictMono, Set.ofPred_and, Set.ofPred_forall]
  --> ⊢ IsOpen ((⋂ i, ⋂ i_1, ⋂ (_ : i < i_1), {x | x i < x i_1}) ∩ ((⋂ i, ⋂ (_ : ↑i < k), {x | x i < 0}) ∩ ⋂ i, ⋂ (_ : k ≤ ↑i), {x | 0 < x i}))
  refine .inter ?_ (.inter ?_ ?_) <;> (repeat refine isOpen_iInter_of_finite fun _ => ?_) <;>
    exact isOpen_lt (by fun_prop) (by fun_prop)

def HasInt (F : Sp n → ℝ) (r : ℝ) : Prop := Integrable F ∧ ∫ z, F z = r
lemma HasInt.sum {ι : Type} {s : Finset ι} {F : ι → Sp n → ℝ} {r : ι → ℝ}
    (h : ∀ i ∈ s, HasInt (F i) (r i)) : HasInt (fun z => ∑ i ∈ s, F i z) (∑ i ∈ s, r i) :=
  ⟨integrable_finsetSum _ fun i hi => (h i hi).1,
    (integral_finsetSum _ fun i hi => (h i hi).1).trans (sum_congr rfl fun i hi => (h i hi).2)⟩

lemma Symm.int {F : Sp n → ℝ} (s : Symm F) {r : ℕ → ℝ}
    (h : ∀ k ∈ range (n+1), HasInt ((Ch n k).indicator F) (r k)) :
    HasInt F (n.factorial * ∑ k ∈ range (n+1), r k) := by
  have a := HasInt.sum h
  --> a : HasInt (fun z => ∑ i ∈ range (n + 1), (Ch n i).indicator F z) (∑ i ∈ range (n + 1), r i)
  have b := HasInt.sum (s := univ) fun (σ : Equiv.Perm (Fin n)) _ =>
    (⟨integrable_perm σ a.1, (int_perm σ fun z => ∑ k ∈ range (n+1), (Ch n k).indicator F z).trans a.2⟩ :
      HasInt (fun z : Sp n => ∑ k ∈ range (n+1), (Ch n k).indicator F (z ∘ σ)) (∑ k ∈ range (n+1), r k))
  --> b : HasInt (fun z => ∑ i, ∑ k ∈ range (n + 1), (Ch n k).indicator F (z ∘ ⇑i)) (∑ i, ∑ k ∈ range (n + 1), r k)
  rw [sum_const, card_univ, Fintype.card_perm, Fintype.card_fin, nsmul_eq_mul] at b
  --> b : HasInt … (↑n.factorial * ∑ k ∈ range (n + 1), r k)
  suffices e : (fun z : Sp n => ∑ σ : Equiv.Perm (Fin n), ∑ k ∈ range (n+1),
    (Ch n k).indicator F (z ∘ σ)) =ᵐ[volume] F from ⟨b.1.congr e, (integral_congr_ae e).symm.trans b.2⟩
  have null (L : Sp n →ₗ[ℝ] ℝ) v (h : L v ≠ 0) : ∀ᵐ z, L z ≠ 0 :=
    measure_eq_zero_iff_ae_notMem.1 (Measure.addHaar_submodule volume L.ker
      fun e => h (LinearMap.mem_ker.1 (e ▸ trivial)))
  have n1 : ∀ᵐ z : Sp n, ∀ i, z i ≠ 0 := ae_all_iff.2 fun i => null (.proj i) 1 (by simp)
  have n2 : ∀ᵐ z : Sp n, ∀ i j, z i = z j → i = j := ae_all_iff.2 fun i => ae_all_iff.2 fun j => by
    --> i j : Fin n  ⊢ ∀ᵐ (a : Sp n), a i = a j → i = j
    by_cases e : i = j
    --> e : i = j
    · simp [e]
    --> e : ¬i = j
    let L (i : Fin n) : Sp n →ₗ[ℝ] ℝ := .proj i
    filter_upwards [null (L i - L j) (Pi.single i 1) (by simp [L, e])] with z hz h
    --> z : Sp n;  hz : (L i - L j) z ≠ 0;  h : z i = z j
    exact (hz (by simp [L, h])).elim
  filter_upwards [n1, n2] with z h1 h2
  --> z : Sp n;  h1 : ∀ (i : Fin n), z i ≠ 0;  h2 : ∀ (i j : Fin n), z i = z j → i = j
  --> ⊢ ∑ σ, ∑ k ∈ range (n + 1), (Ch n k).indicator F (z ∘ ⇑σ) = F z
  have mono : StrictMono (z ∘ Tuple.sort z) :=
    (Tuple.monotone_sort z).strictMono_of_injective fun i j e => by simpa using h2 _ _ e
  rw [sum_eq_single (Tuple.sort z), ← s (Tuple.sort z) z]
  --> ⊢ ∑ k ∈ range (n + 1), (Ch n k).indicator F (z ∘ ⇑(Tuple.sort z)) = F (z ∘ ⇑(Tuple.sort z))
  · have h1 i : (z ∘ Tuple.sort z) i ≠ 0 := h1 _
    generalize z ∘ Tuple.sort z = y at *
    --> y : Fin n → ℝ;  mono : StrictMono y;  h1 : ∀ (i : Fin n), y i ≠ 0
    --> ⊢ ∑ k ∈ range (n + 1), (Ch n k).indicator F y = F y
    classical
    have ex : ∃ k : ℕ, ∀ i : Fin n, k ≤ i → 0 < y i := ⟨n, fun i hi => by omega⟩
    have le : Nat.find ex ≤ n := Nat.find_le fun i hi => by omega
    have mem : y ∈ Ch n (Nat.find ex) := ⟨mono, fun i hi => (h1 i).lt_or_gt.resolve_right
      fun p => Nat.find_min ex hi fun j hj => p.trans_le (mono.monotone hj), Nat.find_spec ex⟩
    rw [sum_eq_single_of_mem (Nat.find ex) (mem_range.2 (by omega)), Set.indicator_of_mem mem]
    --> ⊢ ∀ b ∈ range (n + 1), b ≠ Nat.find ex → (Ch n b).indicator F y = 0
    refine fun k hk ne => Set.indicator_of_notMem (fun h => ?_) _
    --> k : ℕ;  hk : k ∈ range (n + 1);  ne : k ≠ Nat.find ex;  h : y ∈ Ch n k  ⊢ False
    have := Nat.find_min' ex h.2.2
    --> this : Nat.find ex ≤ k
    rw [mem_range] at hk
    --> hk : k < n + 1
    exact (h.2.1 ⟨Nat.find ex, by omega⟩ (lt_of_le_of_ne this ne.symm)).not_gt (mem.2.2 _ le_rfl)
  --> ⊢ ∀ b ∈ univ, b ≠ Tuple.sort z → ∑ k ∈ range (n + 1), (Ch n k).indicator F (z ∘ ⇑b) = 0
  · refine fun σ _ ne => sum_eq_zero fun k _ => Set.indicator_of_notMem (fun h => ne ?_) _
    --> σ : Equiv.Perm (Fin n);  x✝¹ : σ ∈ univ;  ne : σ ≠ Tuple.sort z;  k : ℕ;  x✝ : k ∈ range (n + 1)
    --> h : z ∘ ⇑σ ∈ Ch n k  ⊢ σ = Tuple.sort z
    exact Equiv.ext fun i => h2 _ _ (congrFun (Tuple.unique_monotone h.1.monotone mono.monotone) i)
  --> ⊢ Tuple.sort z ∉ univ → ∑ k ∈ range (n + 1), (Ch n k).indicator F (z ∘ ⇑(Tuple.sort z)) = 0
  · simp

def Ie (D : ℕ → Sp n) : ℕ → (Sp n → ℝ≥0∞) → Sp n → ℝ≥0∞
  | 0, F => F
  | m+1, F => fun z => ∫⁻ t in Set.Ioi (0:ℝ), Ie D m F (z + t • D (m+1))

lemma Ie_meas {D : ℕ → Sp n} {F} (h : Measurable F) : Measurable (Ie D m F) := by
  induction m with
  --> ⊢ Measurable (Ie D 0 F)
  | zero => exact h
  --> ih : Measurable (Ie D m F)  ⊢ Measurable (Ie D (m + 1) F)
  | succ m ih => exact Measurable.lintegral_prod_right (ih.comp (by fun_prop))

lemma Ie_real {N} {c : Cone (Sp N)} {f D'} {D : ℕ → Sp n} (Λ : Sp n →ₗ[ℝ] Sp N) (h : Up c.dirs D' m)
    (hf : Dec c f) (p : ∀ z, 0 ≤ f z) (e : ∀ j < m, Λ (D (j+1)) = D' (j+1)) :
    Ie D m (fun z => .ofReal (f (Λ z))) = fun z => .ofReal (I D' m f (Λ z)) := by
  induction m with
  --> h : Up c.dirs D' 0;  e : ∀ j < 0, Λ (D (j + 1)) = D' (j + 1)
  --> ⊢ (Ie D 0 fun z => ENNReal.ofReal (f (Λ z))) = fun z => ENNReal.ofReal (I D' 0 f (Λ z))
  | zero => rfl
  | succ m ih =>
    --> ih : Up c.dirs D' m → (∀ j < m, Λ (D (j + 1)) = D' (j + 1)) → (Ie D m fun z => ENNReal.ofReal (f (Λ z))) = fun z => ENNReal.ofReal (I D' m f (Λ z))
    --> h : Up c.dirs D' (m + 1);  e : ∀ j < m + 1, Λ (D (j + 1)) = D' (j + 1)
    --> ⊢ (Ie D (m + 1) fun z => ENNReal.ofReal (f (Λ z))) = fun z => ENNReal.ofReal (I D' (m + 1) f (Λ z))
    ext z
    --> z : Sp n
    --> ⊢ Ie D (m + 1) (fun z => ENNReal.ofReal (f (Λ z))) z = ENNReal.ofReal (I D' (m + 1) f (Λ z))
    rw [Ie, ih h.pred fun j hj => e j (by omega), I, G, ofReal_integral_eq_lintegral_ofReal
      ((h.pred.I.dec hf).int h.top le_rfl _) (.of_forall fun t => by simpa using I_nonneg p _)]
    --> ⊢ (fun z => ∫⁻ (t : ℝ) in Set.Ioi 0, (fun z => ENNReal.ofReal (I D' m f (Λ z))) (z + t • D (m + 1))) z = ∫⁻ (x : ℝ) in Set.Ioi 0, ENNReal.ofReal (Real.exp (-0 * x) * I D' m f (Λ z + x • D' (m + 1)))
    simp [e m]

lemma lm_congr {s : Finset (Fin n)} {F G : Sp n → ℝ≥0∞} {z : Sp n}
    (h : ∀ y : Sp n, (∀ i ∉ s, y i = z i) → F y = G y) :
    lmarginal (fun _ => volume) s F z = lmarginal (fun _ => volume) s G z :=
  lintegral_congr fun y => h _ fun i hi => by simp [Function.updateFinset, hi]

def Cnd (r : Equiv.Perm (Fin n)) (σ : ℝ) (m : ℕ) (a : ℝ) : Set (Sp n) :=
  {z | ∀ j, (r j).val < m → a < σ * z j ∧ ∀ i, (r i).val < r j → σ * z j < σ * z i}
lemma Cnd_meas {r : Equiv.Perm (Fin n)} {σ a} : MeasurableSet (Cnd r σ m a) := by
  unfold Cnd; /-> ⊢ MeasurableSet {z | ∀ (j : Fin n), ↑(r j) < m → a < σ * z j ∧ ∀ (i : Fin n), ↑(r i) < ↑(r j) → σ * z j < σ * z i} -/ measurability

lemma lm_side (r : Equiv.Perm (Fin n)) {σ : ℝ} (hσ : σ = 1 ∨ σ = -1) {D : ℕ → Sp n}
    (hD : ∀ j i, D j i = if (r i).val < j then σ else 0) {F} (hF : Measurable F) (hm : m ≤ n) (a : ℝ)
    (z : Sp n) (hz : ∀ i, (r i).val < m → σ * z i = a) :
    lmarginal (fun _ => volume) {i | (r i).val < m} ((Cnd r σ m a).indicator F) z = Ie D m F z := by
  induction m generalizing a z with
  --> hm : 0 ≤ n;  hz : ∀ (i : Fin n), ↑(r i) < 0 → σ * z i = a
  --> ⊢ (∫⋯∫⁻_{i | ↑(r i) < 0}, (Cnd r σ 0 a).indicator F ∂fun x => volume) z = Ie D 0 F z
  | zero => simp [Cnd, Ie]
  | succ m ih =>
    --> ih : m ≤ n → ∀ (a : ℝ) (z : Sp n), (∀ (i : Fin n), ↑(r i) < m → σ * z i = a) → (∫⋯∫⁻_{i | ↑(r i) < m}, (Cnd r σ m a).indicator F ∂fun x => volume) z = Ie D m F z
    --> hm : m + 1 ≤ n;  hz : ∀ (i : Fin n), ↑(r i) < m + 1 → σ * z i = a
    --> ⊢ (∫⋯∫⁻_{i | ↑(r i) < m + 1}, (Cnd r σ (m + 1) a).indicator F ∂fun x => volume) z = Ie D (m + 1) F z
    obtain ⟨o, ho⟩ : ∃ o, ∀ i, i = o ↔ (r i).val = m :=
      ⟨r.symm ⟨m, hm⟩, fun i => by rw [Equiv.eq_symm_apply, Fin.ext_iff]⟩
    have ro := (ho o).1 rfl
    --> ro : ↑(r o) = m
    have s2 : σ * σ = 1 := by rcases hσ with rfl | rfl <;> simp
    have e : ({i | (r i).val < m + 1} : Finset (Fin n)) = insert o ({i | (r i).val < m} : Finset (Fin n)) := by
      ext; simp [ho]; /-> ⊢ ↑(r a✝) ≤ m ↔ ↑(r a✝) = m ∨ ↑(r a✝) < m -/ omega
    rw [e, lmarginal_insert _ (hF.indicator Cnd_meas) (by simp [ro]), Ie]
    --> ⊢ ∫⁻ (xᵢ : ℝ), (∫⋯∫⁻_{i | ↑(r i) < m}, (Cnd r σ (m + 1) a).indicator F ∂fun x => volume) (Function.update z o xᵢ) ∂volume = (fun z => ∫⁻ (t : ℝ) in Set.Ioi 0, Ie D m F (z + t • D (m + 1))) z
    simp only [← lintegral_indicator measurableSet_Ioi]
    --> ⊢ … = ∫⁻ (a : ℝ), (Set.Ioi 0).indicator (fun t => Ie D m F (z + t • D (m + 1))) a
    have sub (g : ℝ → ℝ≥0∞) : ∫⁻ t, g (σ * t - a) = ∫⁻ t, g t := by
      rcases hσ with rfl | rfl
      --> hD : ∀ (j : ℕ) (i : Fin n), D j i = if ↑(r i) < j then 1 else 0
      --> ih : m ≤ n → ∀ (a : ℝ) (z : Sp n), (∀ (i : Fin n), ↑(r i) < m → 1 * z i = a) → (∫⋯∫⁻_{i | ↑(r i) < m}, (Cnd r 1 m a).indicator F ∂fun x => volume) z = Ie D m F z
      --> hz : ∀ (i : Fin n), ↑(r i) < m + 1 → 1 * z i = a;  s2 : 1 * 1 = 1
      --> ⊢ ∫⁻ (t : ℝ), g (1 * t - a) = ∫⁻ (t : ℝ), g t
      · simpa using lintegral_sub_right_eq_self g a
      --> hD : ∀ (j : ℕ) (i : Fin n), D j i = if ↑(r i) < j then -1 else 0
      --> ih : m ≤ n → ∀ (a : ℝ) (z : Sp n), (∀ (i : Fin n), ↑(r i) < m → -1 * z i = a) → (∫⋯∫⁻_{i | ↑(r i) < m}, (Cnd r (-1) m a).indicator F ∂fun x => volume) z = Ie D m F z
      --> hz : ∀ (i : Fin n), ↑(r i) < m + 1 → -1 * z i = a;  s2 : -1 * -1 = 1
      --> ⊢ ∫⁻ (t : ℝ), g (-1 * t - a) = ∫⁻ (t : ℝ), g t
      · simpa using (lintegral_neg_eq_self fun t => g (t - a)).trans (lintegral_sub_right_eq_self g a)
    refine Eq.trans (lintegral_congr fun t => ?_) (sub _)
    --> t : ℝ  ⊢ … (Function.update z o t) = (Set.Ioi 0).indicator … (σ * t - a)
    by_cases ht : a < σ * t
    --> ht : a < σ * t
    · rw [Set.indicator_of_mem (by simpa using ht), ← ih (by omega) (σ * t) _ fun i hi => by
        --> i : Fin n;  hi : ↑(r i) < m  ⊢ σ * (z + (σ * t - a) • D (m + 1)) i = σ * t
        simp only [Pi.add_apply, Pi.smul_apply, smul_eq_mul, hD, Nat.lt_succ_of_lt hi, if_true]
        --> ⊢ σ * (z i + (σ * t - a) * σ) = σ * t
        linear_combination hz i (by omega) + (σ * t - a) * s2]
      --> ⊢ … = (∫⋯∫⁻_{i | ↑(r i) < m}, (Cnd r σ m (σ * t)).indicator F ∂fun x => volume) (z + (σ * t - a) • D (m + 1))
      refine (lm_congr (G := (Cnd r σ m (σ * t)).indicator F) fun y hy => ?_).trans
        (lmarginal_congr _ _ fun i hi => ?_)
      --> y : Sp n;  hy : ∀ i ∉ {i | ↑(r i) < m}, y i = Function.update z o t i
      --> ⊢ (Cnd r σ (m + 1) a).indicator F y = (Cnd r σ m (σ * t)).indicator F y
      · have yo : y o = t := by simpa using hy o (by simp [ro])
        have : y ∈ Cnd r σ (m+1) a ↔ y ∈ Cnd r σ m (σ * t) := by
          subst yo
          --> ht : a < σ * y o;  hy : ∀ i ∉ {i | ↑(r i) < m}, y i = Function.update z o (y o) i
          --> ⊢ y ∈ Cnd r σ (m + 1) a ↔ y ∈ Cnd r σ m (σ * y o)
          refine ⟨fun h j hj => ⟨(h o (by omega)).2 j (by omega), (h j (by omega)).2⟩, fun h j hj => ?_⟩
          --> h : y ∈ Cnd r σ m (σ * y o);  j : Fin n;  hj : ↑(r j) < m + 1
          --> ⊢ a < σ * y j ∧ ∀ (i : Fin n), ↑(r i) < ↑(r j) → σ * y j < σ * y i
          by_cases e : j = o
          --> e : j = o
          · exact e ▸ ⟨ht, fun i hi => (h i (by omega)).1⟩
          --> e : ¬j = o
          · have := h j (by rw [ho] at e; omega); /-> this : σ * y o < σ * y j ∧ ∀ (i : Fin n), ↑(r i) < ↑(r j) → σ * y j < σ * y i -/ exact ⟨ht.trans this.1, this.2⟩
        classical simp only [Set.indicator_apply, this]
      --> i : Fin n;  hi : i ∉ {i | ↑(r i) < m}  ⊢ Function.update z o t i = (z + (σ * t - a) • D (m + 1)) i
      · by_cases e : i = o
        --> e : i = o
        · subst e
          --> ho : ∀ (i_1 : Fin n), i_1 = i ↔ ↑(r i_1) = m;  ro : ↑(r i) = m
          --> e : {i | ↑(r i) < m + 1} = insert i {i | ↑(r i) < m}
          --> ⊢ Function.update z i t i = (z + (σ * t - a) • D (m + 1)) i
          simp only [Function.update_self, Pi.add_apply, Pi.smul_apply, smul_eq_mul, hD, ro,
            Nat.lt_succ_self, if_true]
          --> ⊢ t = z i + (σ * t - a) * σ
          linear_combination (z i - t) * s2 - σ * hz i (by omega)
        --> e : ¬i = o
        · have : ¬ (r i).val ≤ m := by rw [ho] at e; simp at hi; /-> e : ¬↑(r i) = m;  hi : m ≤ ↑(r i) -/ omega
          simp [hD, e, this]
    --> ht : ¬a < σ * t
    · rw [Set.indicator_of_notMem (by simpa using ht), lm_congr (G := 0) fun y hy =>
        Set.indicator_of_notMem (fun h => ht (by
          --> y : Sp n;  hy : ∀ i ∉ {i | ↑(r i) < m}, y i = Function.update z o t i;  h : y ∈ Cnd r σ (m + 1) a
          --> ⊢ a < σ * t
          simpa [hy o (by simp [ro])] using (h o (by omega)).1)) _]
      --> ⊢ (∫⋯∫⁻_{i | ↑(r i) < m}, 0 ∂fun x => volume) (Function.update z o t) = 0
      simp [lmarginal]

lemma lint_Ch (h : k + m = n) {F : Sp n → ℝ≥0∞} (hF : Measurable F) :
    ∫⁻ z, (Ch n k).indicator F z = Ie (DL n) k (Ie (DR n) m F) 0 := by
  have e : (univ : Finset (Fin n)) = ({i | (Equiv.refl (Fin n) i).val < k} : Finset (Fin n)) ∪
      ({i | (Fin.revPerm i).val < m} : Finset (Fin n)) := by ext i; simp; /-> i : Fin n  ⊢ i ∈ {i | ↑i < k} ∨ n - (↑i + 1) < m -/ grind
  have c z : z ∈ Ch n k ↔ z ∈ Cnd (.refl _) (-1) k 0 ∧ z ∈ Cnd Fin.revPerm 1 m 0 := by
    simp only [Ch, Cnd, Set.mem_ofPred_eq, Equiv.refl_apply, Fin.revPerm_apply, Fin.val_rev,
      one_mul, neg_mul, neg_pos, neg_lt_neg_iff]
    --> ⊢ (StrictMono z ∧ (∀ (i : Fin n), ↑i < k → z i < 0) ∧ ∀ (i : Fin n), k ≤ ↑i → 0 < z i) ↔ (∀ (j : Fin n), ↑j < k → z j < 0 ∧ ∀ (i : Fin n), ↑i < ↑j → z i < z j) ∧ ∀ (j : Fin n), n - (↑j + 1) < m → 0 < z j ∧ ∀ (i : Fin n), n - (↑i + 1) < n - (↑j + 1) → z j < z i
    constructor
    --> ⊢ (StrictMono z ∧ (∀ (i : Fin n), ↑i < k → z i < 0) ∧ ∀ (i : Fin n), k ≤ ↑i → 0 < z i) → (∀ (j : Fin n), ↑j < k → z j < 0 ∧ ∀ (i : Fin n), ↑i < ↑j → z i < z j) ∧ ∀ (j : Fin n), n - (↑j + 1) < m → 0 < z j ∧ ∀ (i : Fin n), n - (↑i + 1) < n - (↑j + 1) → z j < z i
    · rintro ⟨a, b, c⟩
      --> a : StrictMono z;  b : ∀ (i : Fin n), ↑i < k → z i < 0;  c : ∀ (i : Fin n), k ≤ ↑i → 0 < z i
      exact ⟨fun j hj => ⟨b j hj, fun i hi => a hi⟩, fun j hj => ⟨c j (by omega), fun i hi => a (by omega)⟩⟩
    --> ⊢ (… ∧ …) → StrictMono z ∧ (∀ (i : Fin n), ↑i < k → z i < 0) ∧ ∀ (i : Fin n), k ≤ ↑i → 0 < z i
    · rintro ⟨a, b⟩
      --> a : ∀ (j : Fin n), ↑j < k → z j < 0 ∧ ∀ (i : Fin n), ↑i < ↑j → z i < z j
      --> b : ∀ (j : Fin n), n - (↑j + 1) < m → 0 < z j ∧ ∀ (i : Fin n), n - (↑i + 1) < n - (↑j + 1) → z j < z i
      refine ⟨fun i j l => ?_, fun i hi => (a i hi).1, fun i hi => (b i (by omega)).1⟩
      --> i j : Fin n;  l : i < j  ⊢ z i < z j
      by_cases hj : j < k
      --> hj : ↑j < k
      · exact (a j hj).2 i l
      --> hj : ¬↑j < k
      by_cases hi : i < k
      --> hi : ↑i < k
      · exact (a i hi).1.trans (b j (by omega)).1
      --> hi : ¬↑i < k
      · exact (b i (by omega)).2 j (by omega)
  --> c : ∀ (z : Sp n), z ∈ Ch n k ↔ z ∈ Cnd (Equiv.refl (Fin n)) (-1) k 0 ∧ z ∈ Cnd Fin.revPerm 1 m 0
  rw [volume_pi, lintegral_eq_lmarginal_univ 0, e, lmarginal_union _ _ (hF.indicator Ch_open.measurableSet)
    (disjoint_left.2 fun i => by simp; /-> i : Fin n  ⊢ i ∈ {i | ↑i < k} → m ≤ n - (↑i + 1) -/ grind),
    ← lm_side (.refl _) (.inr rfl) (D := DL n) (fun _ _ => rfl) (Ie_meas hF) (by omega) 0 0 (by simp)]
  --> ⊢ (∫⋯∫⁻_{i | ↑((Equiv.refl (Fin n)) i) < k}, ∫⋯∫⁻_{i | ↑(Fin.revPerm i) < m}, (Ch n k).indicator F ∂fun x => volume ∂fun x => volume) 0 = (∫⋯∫⁻_{i | ↑((Equiv.refl (Fin n)) i) < k}, (Cnd (Equiv.refl (Fin n)) (-1) k 0).indicator (Ie (DR n) m F) ∂fun x => volume) 0
  refine lm_congr fun y hy => ?_
  --> y : Sp n;  hy : ∀ i ∉ {i | ↑((Equiv.refl (Fin n)) i) < k}, y i = 0 i
  --> ⊢ (∫⋯∫⁻_{i | ↑(Fin.revPerm i) < m}, (Ch n k).indicator F ∂fun x => volume) y = … (Ie (DR n) m F) y
  have l (x : Sp n) (hx : ∀ i ∉ ({i | (Fin.revPerm i).val < m} : Finset (Fin n)), x i = y i) :
      x ∈ Cnd (.refl _) (-1) k 0 ↔ y ∈ Cnd (.refl _) (-1) k 0 := by
    have e (i : Fin n) (hi : i < k) := hx i (by simp; /-> i : Fin n;  hi : ↑i < k  ⊢ m ≤ n - (↑i + 1) -/ omega)
    --> e : ∀ (i : Fin n), ↑i < k → x i = y i
    refine forall₂_congr fun j (hj : j < k) => ?_
    --> j : Fin n;  hj : ↑j < k
    --> ⊢ (0 < -1 * x j ∧ ∀ (i : Fin n), ↑((Equiv.refl (Fin n)) i) < ↑((Equiv.refl (Fin n)) j) → -1 * x j < -1 * x i) ↔ 0 < -1 * y j ∧ ∀ (i : Fin n), ↑((Equiv.refl (Fin n)) i) < ↑((Equiv.refl (Fin n)) j) → -1 * y j < -1 * y i
    rw [e j hj]
    --> ⊢ (0 < -1 * y j ∧ ∀ (i : Fin n), … → -1 * y j < -1 * x i) ↔ …
    exact and_congr_right' (forall₂_congr fun i (hi : i.val < j) => by rw [e i (by omega)])
  --> l : ∀ (x : Sp n), (∀ i ∉ {i | ↑(Fin.revPerm i) < m}, x i = y i) → (x ∈ Cnd (Equiv.refl (Fin n)) (-1) k 0 ↔ y ∈ Cnd (Equiv.refl (Fin n)) (-1) k 0)
  classical
  by_cases p : y ∈ Cnd (.refl _) (-1) k 0
  --> p : y ∈ Cnd (Equiv.refl (Fin n)) (-1) k 0
  · rw [Set.indicator_of_mem p, ← lm_side Fin.revPerm (.inl rfl) (D := DR n)
      (fun j i => if_congr (by have := i.2; simp; omega) rfl rfl) hF (by omega) 0 y
      fun i hi => by simpa using hy i (by simp at hi ⊢; /-> i : Fin n;  hi : n - (↑i + 1) < m  ⊢ i ∉ {i | ↑i < k} -/ grind)]
    --> ⊢ … = (∫⋯∫⁻_{i | ↑(Fin.revPerm i) < m}, (Cnd Fin.revPerm 1 m 0).indicator F ∂fun x => volume) y
    exact lm_congr fun x hx => by simp only [Set.indicator_apply, c, l x hx, p, true_and]
  --> p : y ∉ Cnd (Equiv.refl (Fin n)) (-1) k 0
  · rw [Set.indicator_of_notMem p, lm_congr (G := 0) fun x hx => by simp [c, l x hx, p]]
    --> ⊢ (∫⋯∫⁻_{i | ↑(Fin.revPerm i) < m}, 0 ∂fun x => volume) y = 0
    simp [lmarginal]

lemma cone_int {N} {c : Cone (Sp N)} {f D D'} {F : Sp n → ℝ} (Λ : Sp n →ₗ[ℝ] Sp N) (h : k + m = n)
    (u : Up c.dirs D k) (u' : Up c.dirs D' m) (hf : Dec c f) (e : ∀ j < k, Λ (DL n (j+1)) = D (j+1))
    (e' : ∀ j < m, Λ (DR n (j+1)) = D' (j+1)) (hF : ∀ z ∈ Ch n k, F z = f (Λ z)) :
    HasInt ((Ch n k).indicator fun z => F z ^ 2) (I D k (I D' m fun z => f z ^ 2) 0) := by
  rw [Set.indicator_congr (g := fun z => f (Λ z) ^ 2) fun z hz => by simp only [hF z hz]]
  --> ⊢ HasInt ((Ch n k).indicator fun z => f (Λ z) ^ 2) (I D k (I D' m fun z => f z ^ 2) 0)
  have p z := sq_nonneg (f z)
  --> p : ∀ (z : Sp N), 0 ≤ f z ^ 2
  have me : Measurable fun z => f (Λ z) ^ 2 := (hf.sq.1.comp Λ.continuous_of_finiteDimensional).measurable
  have i := lint_Ch h me.ennreal_ofReal
  --> i : ∫⁻ (z : Sp n), (Ch n k).indicator (fun x => ENNReal.ofReal (f (Λ x) ^ 2)) z = Ie (DL n) k (Ie (DR n) m fun x => ENNReal.ofReal (f (Λ x) ^ 2)) 0
  rw [Ie_real Λ u' hf.sq p e', Ie_real Λ u (u'.I.dec hf.sq) (I_nonneg p) e,
    lintegral_indicator Ch_open.measurableSet] at i
  --> i : ∫⁻ (a : Sp n) in Ch n k, ENNReal.ofReal (f (Λ a) ^ 2) ∂volume = (fun z => ENNReal.ofReal (I D k (I D' m fun z => f z ^ 2) (Λ z))) 0
  rw [HasInt, integrable_indicator_iff Ch_open.measurableSet, integral_indicator Ch_open.measurableSet,
    integral_eq_lintegral_of_nonneg_ae (.of_forall fun _ => p _) me.aestronglyMeasurable, i]
  --> ⊢ IntegrableOn (fun z => f (Λ z) ^ 2) (Ch n k) volume ∧ ((fun z => ENNReal.ofReal (I D k (I D' m fun z => f z ^ 2) (Λ z))) 0).toReal = I D k (I D' m fun z => f z ^ 2) 0
  exact ⟨⟨me.aestronglyMeasurable, (hasFiniteIntegral_iff_ofReal (.of_forall fun _ => p _)).2
    (i ▸ ENNReal.ofReal_lt_top)⟩, by simpa using I_nonneg (I_nonneg p) _⟩

lemma HasInt.ind {ι : Type} [Fintype ι] {S : Set (Sp n)} {F : ι → Sp n → ℝ} {r : ι → ℝ}
    (h : ∀ i, HasInt (S.indicator (F i)) (r i)) : HasInt (S.indicator fun z => ∑ i, F i z) (∑ i, r i) := by
  convert HasInt.sum (s := univ) fun i _ => h i using 2 with z
  --> z : Sp n  ⊢ S.indicator (fun z => ∑ i, F i z) z = ∑ i, S.indicator (F i) z
  by_cases e : z ∈ S <;> simp [e]

def skip (j : ℕ) (D : ℕ → Sp n) (i : ℕ) : Sp n := if i ≤ j then D i else D (i+1)
lemma Up.skip {V} {D : ℕ → Sp n} (h : Up V D (m+1)) (j) : Up V (skip j D) m := fun i hi => by
  --> ⊢ Atom.skip j D (i + 1) ∈ V
  unfold Atom.skip; /-> ⊢ (if i + 1 ≤ j then D (i + 1) else D (i + 1 + 1)) ∈ V -/ split_ifs <;> exact h _ (by omega)
lemma Fc_eq {c : Cone (Sp n)} {D f} (h : Up c.dirs D (m+1)) (hf : Dec c f) :
    Fc D (m+1) f = fun z => ∑ j ∈ range m, I (skip j D) m f z := by
  induction m with
  --> h : Up c.dirs D (0 + 1)  ⊢ Fc D (0 + 1) f = fun z => ∑ j ∈ range 0, I (skip j D) 0 f z
  | zero => ext; /-> x✝ : Sp n  ⊢ Fc D (0 + 1) f x✝ = ∑ j ∈ range 0, I (skip j D) 0 f x✝ -/ simp [Fc, Ib, G]
  | succ m ih =>
    --> ih : Up c.dirs D (m + 1) → Fc D (m + 1) f = fun z => ∑ j ∈ range m, I (skip j D) m f z
    --> h : Up c.dirs D (m + 1 + 1)
    --> ⊢ Fc D (m + 1 + 1) f = fun z => ∑ j ∈ range (m + 1), I (skip j D) (m + 1) f z
    have e k (hk : k ≤ m) : I (skip m D) k f = I D k f := by
      induction k with
      --> hk : 0 ≤ m  ⊢ I (skip m D) 0 f = I D 0 f
      | zero => rfl
      --> ih : k ≤ m → I (skip m D) k f = I D k f;  hk : k + 1 ≤ m  ⊢ I (skip m D) (k + 1) f = I D (k + 1) f
      | succ k ih => rw [I, I, ih (by omega), skip, if_pos hk]
    rw [Fc, ih h.pred, Ib, ← e m le_rfl]
    --> ⊢ (G 0 (D (m + 1 + 1)) fun z => (fun z => ∑ j ∈ range m, I (skip j D) m f z) z + I (skip m D) m f z) = …
    simp only [← sum_range_succ fun j => I (skip j D) m f _]
    --> ⊢ (G 0 (D (m + 1 + 1)) fun z => ∑ j ∈ range (m + 1), I (skip j D) m f z) = …
    rw [(Op.id.G le_rfl h.top).map_sum fun j _ => (h.pred.skip j).I.dec hf]
    --> ⊢ (fun z => ∑ i ∈ range (m + 1), G 0 (D (m + 1 + 1)) (I (skip i D) m f) z) = …
    ext z
    --> z : Sp n
    --> ⊢ ∑ i ∈ range (m + 1), G 0 (D (m + 1 + 1)) (I (skip i D) m f) z = ∑ j ∈ range (m + 1), I (skip j D) (m + 1) f z
    exact sum_congr rfl fun j hj => by rw [I, skip, if_neg (by simpa using hj)]

def dup (j : Fin n) : Sp n →ₗ[ℝ] Sp (n+1) :=
  LinearMap.funLeft ℝ ℝ fun i => ⟨if i.val ≤ j then i else i - 1, by split_ifs <;> omega⟩
lemma dup_eq (j : Fin n) (z : Sp n) : dup j z = Fin.insertNth j.castSucc (z j) z := by
  rw [Fin.eq_insertNth_iff]
  --> ⊢ (dup j) z j.castSucc = z j ∧ j.castSucc.removeNth ((dup j) z) = z
  refine ⟨by simp [dup], funext fun i => congrArg z (Fin.ext ?_)⟩
  --> i : Fin n  ⊢ ↑((fun i => ⟨if ↑i ≤ ↑j then ↑i else ↑i - 1, ⋯⟩) (j.castSucc.succAbove i)) = ↑i
  simp only [Fin.succAbove, Fin.lt_def]; /-> ⊢ (if ↑(if ↑i.castSucc < ↑j.castSucc then i.castSucc else i.succ) ≤ ↑j then ↑(if ↑i.castSucc < ↑j.castSucc then i.castSucc else i.succ) else ↑(if ↑i.castSucc < ↑j.castSucc then i.castSucc else i.succ) - 1) = ↑i -/ split_ifs <;> simp_all <;> omega
def put (k : Fin (n+1)) : Sp n →ₗ[ℝ] Sp (n+1) := .pi fun i =>
  if h : i.val < k then .proj ⟨i, by omega⟩ else if h' : k.val < i then .proj ⟨i - 1, by omega⟩ else 0
lemma put_eq (k : Fin (n+1)) (z : Sp n) : put k z = Fin.insertNth k 0 z := by
  rw [Fin.eq_insertNth_iff]
  --> ⊢ (put k) z k = 0 ∧ k.removeNth ((put k) z) = z
  refine ⟨by simp [put], funext fun i => ?_⟩
  --> i : Fin n  ⊢ k.removeNth ((put k) z) i = z i
  by_cases h : i.val < k
  --> h : ↑i < ↑k
  · simp [-Fin.val_fin_lt, Fin.removeNth, put, Fin.succAbove, Fin.lt_def, h]
  --> h : ¬↑i < ↑k
  · simp [-Fin.val_fin_lt, Fin.removeNth, put, Fin.succAbove, Fin.lt_def, h, show ¬ i.val + 1 < k by omega, not_lt.1 h]

lemma Symm.ins {U : Sp (n+1) → ℝ} (s : Symm U) (i j : Fin (n+1)) (x z) :
    U (Fin.insertNth i x z) = U (Fin.insertNth j x z) := by
  rw [← Fin.cons_comp_cycleRange, ← Fin.cons_comp_cycleRange, s, s]

variable {b : Modes} {χ : ℕ → Sp (n+1) → ℝ} {Z e : ℝ}

lemma Adm.glued {U : Sp (n+1) → ℝ} (a : Adm b χ) (s : Symm U)
    (eq : ∀ k ≤ n + 1, ∀ z ∈ Cl (n+1) k, U z = χ k z) (Z e) : Integrable (grad U) ∧
    (PotInt fun z => U z ^ 2) ∧ En Z e U = (n+1).factorial * Hf Z e χ := by
  have i1 : HasInt (fun z => U z ^ 2) ((n+1).factorial * Mf χ) :=
    Symm.int (fun σ z => by simp only [s σ z]) fun k hk => have h := split hk
      cone_int .id h (upL b h) (upR b h) (a.smooth h).l (fun _ _ => rfl) (fun _ _ => rfl)
        fun z hz => eq k (by omega) z (Ch_sub hz)
  have i2 : HasInt (grad U) ((n+1).factorial * ∑ k ∈ range (n+2), ∑ i,
      II k (n+1-k) fun z => pd (Pi.single i 1) (χ k) z ^ 2) :=
    Symm.int (fun σ z => by simp only [← grad_perm, s σ]) fun k hk => have h := split hk
      HasInt.ind fun i => cone_int .id h (upL b h) (upR b h) ((a.smooth h).p _) (fun _ _ => rfl)
        (fun _ _ => rfl) fun z hz => by
          --> k : ℕ;  hk : k ∈ range (n + 1 + 1);  h : k + (n + 1 - k) = n + 1;  i : Fin (n + 1);  z : Sp (n + 1)
          --> hz : z ∈ Ch (n + 1) k  ⊢ pd (Pi.single i 1) U z = pd (Pi.single i 1) (χ k) (LinearMap.id z)
          have : U =ᶠ[𝓝 z] χ k := eventually_of_mem (Ch_open.mem_nhds hz)
            fun y hy => eq k (by omega) y (Ch_sub hy)
          simp [pd, this.fderiv_eq]
  have sy i x (σ : Equiv.Perm (Fin n)) (z : Sp n) : U (Fin.insertNth i x (z ∘ σ)) = U (Fin.insertNth i x z) := by
    rw [s.ins i 0, s.ins i 0, ← s (Equiv.Perm.decomposeFin.symm (0, σ)) (Fin.insertNth 0 x z)]
    --> ⊢ U (Fin.insertNth 0 x (z ∘ ⇑σ)) = U (Fin.insertNth 0 x z ∘ ⇑(Equiv.Perm.decomposeFin.symm (0, σ)))
    congr 1; ext j; /-> j : Fin (n + 1)  ⊢ Fin.insertNth 0 x (z ∘ ⇑σ) j = (Fin.insertNth 0 x z ∘ ⇑(Equiv.Perm.decomposeFin.symm (0, σ))) j -/ cases j using Fin.cases <;> simp
  have i3 i : HasInt (fun z : Sp n => U (Fin.insertNth i 0 z) ^ 2) (n.factorial * Bf χ) := by
    refine Symm.int (fun σ z => by simp only [sy]) fun k hk => ?_
    --> k : ℕ;  hk : k ∈ range (n + 1)
    --> ⊢ HasInt ((Ch n k).indicator fun z => U (i.insertNth 0 z) ^ 2) (II k (n + 1 - (k + 1)) fun z => χ k z ^ 2)
    have h := split hk
    --> h : k + (n - k) = n
    rw [Nat.add_sub_add_right]
    --> ⊢ HasInt ((Ch n k).indicator fun z => U (i.insertNth 0 z) ^ 2) (II k (n - k) fun z => χ k z ^ 2)
    generalize n - k = m at *
    --> m : ℕ;  h : k + m = n
    --> ⊢ HasInt ((Ch n k).indicator fun z => U (i.insertNth 0 z) ^ 2) (II k m fun z => χ k z ^ 2)
    have h' : k + (m+1) = n + 1 := by omega
    refine cone_int (put ⟨k, by omega⟩) h (upL b h') (upR b h').pred (a.smooth h').l
      (fun j hj => ?_) (fun j hj => ?_) fun z hz => ?_
    --> j : ℕ;  hj : j < k  ⊢ (put ⟨k, ⋯⟩) (DL n (j + 1)) = DL (n + 1) (j + 1)
    · ext i; simp only [put, LinearMap.pi_apply]; /-> ⊢ (if h_1 : ↑i < k then LinearMap.proj ⟨↑i, ⋯⟩ else if h' : k < ↑i then LinearMap.proj ⟨↑i - 1, ⋯⟩ else 0) (DL n (j + 1)) = DL (n + 1) (j + 1) i -/ split_ifs <;> simp [DL] <;> grind
    --> j : ℕ;  hj : j < m  ⊢ (put ⟨k, ⋯⟩) (DR n (j + 1)) = DR (n + 1) (j + 1)
    · ext i; simp only [put, LinearMap.pi_apply]; /-> ⊢ (if h_1 : ↑i < k then LinearMap.proj ⟨↑i, ⋯⟩ else if h' : k < ↑i then LinearMap.proj ⟨↑i - 1, ⋯⟩ else 0) (DR n (j + 1)) = DR (n + 1) (j + 1) i -/ split_ifs <;> simp [DR] <;> grind
    --> z : Sp n;  hz : z ∈ Ch n k  ⊢ U (i.insertNth 0 z) = χ k ((put ⟨k, ⋯⟩) z)
    rw [s.ins i ⟨k, by omega⟩, ← put_eq]
    --> ⊢ U ((put ⟨k, ⋯⟩) z) = χ k ((put ⟨k, ⋯⟩) z)
    obtain ⟨p, q, r⟩ := Ch_sub hz
    --> p : Monotone z;  q : ∀ (i : Fin n), ↑i < k → z i ≤ 0;  r : ∀ (i : Fin n), k ≤ ↑i → 0 ≤ z i
    refine eq k (by omega) _ ⟨fun i j hi => ?_, fun i hi => ?_, fun i hi => ?_⟩ <;>
      simp only [put, LinearMap.pi_apply] <;> split_ifs <;>
      first | omega | exact le_rfl | exact q _ (by simp only; omega) | exact r _ (by simp only; omega) |
        exact p (Fin.mk_le_mk.2 (by omega))
  have i4 i : HasInt (fun z : Sp n => ∑ j, U (Fin.insertNth i (z j) z) ^ 2)
      (n.factorial * ∑ k ∈ range (n+2), Face k (n+1-k) fun z => χ k z ^ 2) := by
    simp only [Face]
    --> ⊢ HasInt … (↑n.factorial * ∑ k ∈ range (n + 2), (I (DL (n + 1)) k (Fc (DR (n + 1)) (n + 1 - k) fun z => χ k z ^ 2) 0 + I (DR (n + 1)) (n + 1 - k) (Fc (DL (n + 1)) k fun z => χ k z ^ 2) 0))
    rw [sum_add_distrib, sum_range_succ, sum_range_succ' _ (n+1), Nat.sub_self, Fc, Fc, Nat.sub_zero,
      (upL b (n+1).add_zero).I.map_zero, (upR b (n+1).zero_add).I.map_zero, add_zero, add_zero,
      add_comm (∑ _ ∈ _, _), ← sum_add_distrib]
    --> ⊢ HasInt … (↑n.factorial * ∑ x ∈ range (n + 1), (I (DR (n + 1)) (n + 1 - (x + 1)) (Fc (DL (n + 1)) (x + 1) fun z => χ (x + 1) z ^ 2) 0 + I (DL (n + 1)) x (Fc (DR (n + 1)) (n + 1 - x) fun z => χ x z ^ 2) 0))
    refine Symm.int (fun σ z => ?_) fun k hk => ?_
    --> σ : Equiv.Perm (Fin n);  z : Fin n → ℝ
    --> ⊢ ∑ j, U (i.insertNth ((z ∘ ⇑σ) j) (z ∘ ⇑σ)) ^ 2 = ∑ j, U (i.insertNth (z j) z) ^ 2
    · simp only [sy]; /-> ⊢ ∑ x, U (i.insertNth ((z ∘ ⇑σ) x) z) ^ 2 = ∑ j, U (i.insertNth (z j) z) ^ 2 -/ exact Equiv.sum_comp σ fun j => U (Fin.insertNth i (z j) z) ^ 2
    --> k : ℕ;  hk : k ∈ range (n + 1)
    --> ⊢ HasInt ((Ch n k).indicator fun z => ∑ j, U (i.insertNth (z j) z) ^ 2) (I (DR (n + 1)) (n + 1 - (k + 1)) (Fc (DL (n + 1)) (k + 1) fun z => χ (k + 1) z ^ 2) 0 + I (DL (n + 1)) k (Fc (DR (n + 1)) (n + 1 - k) fun z => χ k z ^ 2) 0)
    have h := split hk
    --> h : k + (n - k) = n
    rw [Nat.add_sub_add_right, show n + 1 - k = n - k + 1 by omega]
    --> ⊢ HasInt … (I (DR (n + 1)) (n - k) … 0 + I (DL (n + 1)) k (Fc (DR (n + 1)) (n - k + 1) fun z => χ k z ^ 2) 0)
    generalize n - k = m at *
    --> m : ℕ;  h : k + m = n
    --> ⊢ HasInt … (I (DR (n + 1)) m … 0 + I (DL (n + 1)) k (Fc (DR (n + 1)) (m + 1) fun z => χ k z ^ 2) 0)
    have h1 : k + (m+1) = n + 1 := by omega
    have h2 : k + 1 + m = n + 1 := by omega
    have d1 := (a.smooth h1).l
    --> d1 : Dec (cone b (n + 1) k (m + 1)) (χ k)
    have d2 := (a.smooth h2).l
    --> d2 : Dec (cone b (n + 1) (k + 1) m) (χ (k + 1))
    rw [Fc_eq (upL b h2) d2.sq, Fc_eq (upR b h1) d1.sq,
      (upR b h2).I.map_sum fun j _ => ((upL b h2).skip j).I.dec d2.sq,
      (upL b h1).I.map_sum fun j _ => ((upR b h1).skip j).I.dec d1.sq]
    --> ⊢ HasInt … ((fun z => ∑ i ∈ range k, I (DR (n + 1)) m (I (skip i (DL (n + 1))) k fun z => χ (k + 1) z ^ 2) z) 0 + (fun z => ∑ i ∈ range m, I (DL (n + 1)) k (I (skip i (DR (n + 1))) m fun z => χ k z ^ 2) z) 0)
    simp only [(upR b h2).I.comm ((upL b h2).skip _).I d2.sq]
    --> ⊢ HasInt … (∑ x ∈ range k, I (skip x (DL (n + 1))) k (I (DR (n + 1)) m fun z => χ (k + 1) z ^ 2) 0 + ∑ i ∈ range m, I (DL (n + 1)) k … 0)
    have sp (x y : ℕ → ℝ) : ∑ j ∈ range k, x j + ∑ j ∈ range m, y j =
        ∑ j : Fin n, if j < k then x j else y (n - 1 - j) := by
      subst h
      --> χ : ℕ → Sp (k + m + 1) → ℝ;  U : Sp (k + m + 1) → ℝ
      --> eq : ∀ k_1 ≤ k + m + 1, ∀ z ∈ Cl (k + m + 1) k_1, U z = χ k_1 z
      --> i1 : HasInt (fun z => U z ^ 2) (↑(k + m + 1).factorial * Mf χ)
      --> i2 : HasInt (grad U) (↑(k + m + 1).factorial * ∑ k_1 ∈ range (k + m + 2), ∑ i, II k_1 (k + m + 1 - k_1) fun z => pd (Pi.single i 1) (χ k_1) z ^ 2)
      --> sy : ∀ (i : Fin (k + m + 1)) (x : ℝ) (σ : Equiv.Perm (Fin (k + m))) (z : Sp (k + m)), …
      --> i3 : ∀ (i : Fin (k + m + 1)), HasInt (fun z => U (i.insertNth 0 z) ^ 2) (↑(k + m).factorial * Bf χ)
      --> i : Fin (k + m + 1);  hk : k ∈ range (k + m + 1);  h1 : k + (m + 1) = k + m + 1
      --> h2 : k + 1 + m = k + m + 1;  d1 : Dec (cone b (k + m + 1) k (m + 1)) (χ k)
      --> d2 : Dec (cone b (k + m + 1) (k + 1) m) (χ (k + 1))
      --> ⊢ ∑ j ∈ range k, x j + ∑ j ∈ range m, y j = ∑ j, if ↑j < k then x ↑j else y (k + m - 1 - ↑j)
      rw [Fin.sum_univ_add, ← sum_range_reflect y, sum_range, sum_range]
      --> ⊢ ∑ i, x ↑i + ∑ i, y (m - 1 - ↑i) = (∑ i, if ↑(Fin.castAdd m i) < k then x ↑(Fin.castAdd m i) else y (k + m - 1 - ↑(Fin.castAdd m i))) + ∑ i, if ↑(Fin.natAdd k i) < k then x ↑(Fin.natAdd k i) else y (k + m - 1 - ↑(Fin.natAdd k i))
      congr 1 <;> refine sum_congr rfl fun j _ => ?_ <;> simp
      --> j : Fin m;  x✝ : j ∈ univ  ⊢ y (m - 1 - ↑j) = y (k + m - 1 - (k + ↑j))
      congr 1; /-> ⊢ m - 1 - ↑j = k + m - 1 - (k + ↑j) -/ omega
    rw [sp]
    --> ⊢ HasInt … (∑ j, if ↑j < k then I (skip (↑j) (DL (n + 1))) k … 0 else I (DL (n + 1)) k (I (skip (n - 1 - ↑j) (DR (n + 1))) m fun z => χ k z ^ 2) 0)
    refine HasInt.ind fun j => ?_
    --> j : Fin n
    --> ⊢ HasInt ((Ch n k).indicator fun z => U (i.insertNth (z j) z) ^ 2) (if ↑j < k then … else …)
    have mem z (hz : z ∈ Ch n k) : dup j z ∈ Cl (n+1) (if j < k then k + 1 else k) := by
      obtain ⟨p, q, r⟩ := Ch_sub hz
      --> p : Monotone z;  q : ∀ (i : Fin n), ↑i < k → z i ≤ 0;  r : ∀ (i : Fin n), k ≤ ↑i → 0 ≤ z i
      refine ⟨fun i j hi => p (Fin.mk_le_mk.2 ?_), fun i hi => q _ ?_, fun i hi => r _ ?_⟩ <;>
        (try simp only) <;> split_ifs at * <;> omega
    split_ifs at mem ⊢ with hj
    --> hj : ↑j < k;  mem : ∀ z ∈ Ch n k, (dup j) z ∈ Cl (n + 1) (k + 1)
    --> ⊢ HasInt … (I (skip (↑j) (DL (n + 1))) k … 0)
    · refine cone_int (dup j) h ((upL b h2).skip _) (upR b h2) d2 (fun l hl => ?_) (fun l hl => ?_)
        fun z hz => by rw [s.ins i j.castSucc, ← dup_eq, eq _ (by omega) _ (mem z hz)]
      --> l : ℕ;  hl : l < k  ⊢ (dup j) (DL n (l + 1)) = skip (↑j) (DL (n + 1)) (l + 1)
      all_goals ext i; simp only [dup, skip, ite_apply, DL, DR, LinearMap.funLeft_apply]
      --> ⊢ (if (if ↑i ≤ ↑j then ↑i else ↑i - 1) < l + 1 then -1 else 0) = if l + 1 ≤ ↑j then if ↑i < l + 1 then -1 else 0 else if ↑i < l + 1 + 1 then -1 else 0
      all_goals split_ifs <;> first | rfl | omega
    --> hj : ¬↑j < k;  mem : ∀ z ∈ Ch n k, (dup j) z ∈ Cl (n + 1) k  ⊢ HasInt … (I (DL (n + 1)) k … 0)
    · refine cone_int (dup j) h (upL b h1) ((upR b h1).skip _) d1 (fun l hl => ?_) (fun l hl => ?_)
        fun z hz => by rw [s.ins i j.castSucc, ← dup_eq, eq _ (by omega) _ (mem z hz)]
      --> l : ℕ;  hl : l < k  ⊢ (dup j) (DL n (l + 1)) = DL (n + 1) (l + 1)
      all_goals ext i; simp only [dup, skip, ite_apply, DL, DR, LinearMap.funLeft_apply]
      --> ⊢ (if (if ↑i ≤ ↑j then ↑i else ↑i - 1) < l + 1 then -1 else 0) = if ↑i < l + 1 then -1 else 0
      all_goals split_ifs <;> first | rfl | omega
  have i3 : HasInt (nuc fun z => U z ^ 2) _ := HasInt.sum fun i _ => i3 i
  --> i3 : HasInt (nuc fun z => U z ^ 2) (∑ i, ↑n.factorial * Bf χ)
  have i4 : HasInt (rep fun z => U z ^ 2) _ := HasInt.sum fun i _ => i4 i
  --> i4 : HasInt (rep fun z => U z ^ 2) (∑ i, ↑n.factorial * ∑ k ∈ range (n + 2), Face k (n + 1 - k) fun z => χ k z ^ 2)
  refine ⟨i2.1, ⟨i4.1, i3.1, i1.1⟩, ?_⟩
  --> ⊢ En Z e U = ↑(n + 1).factorial * Hf Z e χ
  rw [En, Pot, i1.2, i2.2, i3.2, i4.2, Hf, a.Tf_eq, sum_add_distrib]
  simp [Nat.factorial_succ]; ring

theorem stable_of_sectors (H : ∀ χ : ℕ → Sp (n+1) → ℝ, Adm b χ → 0 ≤ Hf Z e χ) : Stable n Z e := by
  refine stable_of_symm fun U d s sy => ?_
  --> U : (Fin (n + 1) → ℝ) → ℝ;  d : ContDiff ℝ 1 U;  s : HasCompactSupport U;  sy : Symm U
  --> ⊢ 0 ≤ En Z e U
  have a : Adm b fun _ => U := ⟨fun _ => ⟨d, Dec.compact d.continuous s,
    fun v => Dec.compact (Cc.pd d s v).c (Cc.pd d s v).s⟩, fun _ _ _ => rfl⟩
  --> a : Adm b fun x => U
  rw [(a.glued sy (fun _ _ _ _ => rfl) Z e).2.2]
  --> ⊢ 0 ≤ ↑(n + 1).factorial * Hf Z e fun x => U
  exact mul_nonneg (by positivity) (H _ a)

theorem Stable.sectors (H : Stable n Z e) (a : Adm b χ) : 0 ≤ Hf Z e χ := by
  let cut (k : ℕ) (s : Sp (n+1)) : Sp (n+1) := fun i => if i.val = k then min (s i) 0 else s i
  let V (m : ℕ) (s : Sp (n+1)) := χ 0 s + ∑ k ∈ range m, (χ (k+1) (cut k s) - χ k (cut k s))
  have l k (hk : k ≤ n + 1) := (a.smooth (k := k) (m := n + 1 - k) (by omega)).1.locallyLipschitz
  --> l : ∀ k ≤ n + 1, LocallyLipschitz (χ k)
  have lc k : LipschitzWith 1 (cut k) := .mk_one fun x y => (dist_pi_le_iff dist_nonneg).2 fun i => by
    --> k : ℕ;  x y : Sp (n + 1);  i : Fin (n + 1)  ⊢ dist (cut k x i) (cut k y i) ≤ dist x y
    refine le_trans ?_ (dist_le_pi_dist x y i)
    --> ⊢ dist (cut k x i) (cut k y i) ≤ dist (x i) (y i)
    simp only [cut]; split_ifs
    --> h✝ : ↑i = k  ⊢ dist (min (x i) 0) (min (y i) 0) ≤ dist (x i) (y i)
    · simpa using (LipschitzWith.id.min_const (0:ℝ)).dist_le_mul (x i) (y i)
    --> h✝ : ¬↑i = k  ⊢ dist (x i) (y i) ≤ dist (x i) (y i)
    · rfl
  have lV : LocallyLipschitz (V (n+1)) := (l 0 (by omega)).add
    (sum_closed (P := LocallyLipschitz) (.const _) LocallyLipschitz.add fun k hk =>
      ((l (k+1) (mem_range.1 hk)).sub (l k (mem_range.1 hk).le)).comp (lc k).locallyLipschitz)
  obtain ⟨i, j, k⟩ := a.glued (U := fun z => V (n+1) (z ∘ Tuple.sort z))
    (fun σ z => by simp only [Tuple.comp_perm_comp_sort_eq_comp_sort]) (fun k hk z hz => by
      --> k : ℕ;  hk : k ≤ n + 1;  z : Sp (n + 1);  hz : z ∈ Cl (n + 1) k
      --> ⊢ V (n + 1) (z ∘ ⇑(Tuple.sort z)) = χ k z
      simp only [Tuple.sort_eq_refl_iff_monotone.2 hz.1, Equiv.coe_refl, Function.comp_id, V]
      --> ⊢ χ 0 z + ∑ k ∈ range (n + 1), (χ (k + 1) (cut k z) - χ k (cut k z)) = χ k z
      rw [← sum_subset (range_mono hk) fun j hj h => sub_eq_zero.2 (a.meet ⟨j, mem_range.1 hj⟩ _ (by
          --> j : ℕ;  hj : j ∈ range (n + 1);  h : j ∉ range k  ⊢ cut j z ⟨j, ⋯⟩ = 0
          simpa [cut] using hz.2.2 ⟨j, mem_range.1 hj⟩ (by simpa using h))),
        sum_congr rfl (g := fun j => χ (j+1) z - χ j z) fun j hj => ?_, sum_range_sub (χ · z)]
      --> ⊢ χ 0 z + (χ k z - χ 0 z) = χ k z
      · ring
      --> j : ℕ;  hj : j ∈ range k  ⊢ χ (j + 1) (cut j z) - χ j (cut j z) = χ (j + 1) z - χ j z
      have : cut j z = z := by
        ext i; /-> i : Fin (n + 1)  ⊢ cut j z i = z i -/ simpa [cut] using fun h : i.val = j => hz.2.1 i (h ▸ mem_range.1 hj)
      rw [this]) Z e
  --> i : Integrable (grad fun z => V (n + 1) (z ∘ ⇑(Tuple.sort z))) volume
  --> j : PotInt fun z => V (n + 1) (z ∘ ⇑(Tuple.sort z)) ^ 2
  --> k : (En Z e fun z => V (n + 1) (z ∘ ⇑(Tuple.sort z))) = ↑(n + 1).factorial * Hf Z e χ
  exact nonneg_of_mul_nonneg_right (k ▸ H.loc (lV.comp sort_lip.locallyLipschitz) i j) (by positivity)

end Atom
end

/-! ## From tables of configurations to the forms on coefficients -/
noncomputable section
namespace Atom
open Finset Modes

/-- One particle, in mode `q / 2`, on the right if `q` is even. -/
def one (q : ℕ) : Cfg × Cfg := if q % 2 = 0 then (0, {q / 2}) else ({q / 2}, 0)
def cnt (q : ℕ) (x : Cfg × Cfg) : ℕ := if q % 2 = 0 then x.2.count (q / 2) else x.1.count (q / 2)
def cfg (el : ℕ → ℕ) (N : ℕ) : Cfg × Cfg := ∑ t ∈ range N, one (el t)
def occ (el : ℕ → ℕ) (N q : ℕ) : ℕ := ∑ t ∈ range N, if el t = q then 1 else 0

lemma cnt_add (q r x) : cnt q (one r + x) = cnt q x + if r = q then 1 else 0 := by
  simp only [cnt, one]; /-> ⊢ (if q % 2 = 0 then Multiset.count (q / 2) ((if r % 2 = 0 then (0, {r / 2}) else ({r / 2}, 0)) + x).2 else Multiset.count (q / 2) ((if r % 2 = 0 then (0, {r / 2}) else ({r / 2}, 0)) + x).1) = (if q % 2 = 0 then Multiset.count (q / 2) x.2 else Multiset.count (q / 2) x.1) + if r = q then 1 else 0 -/ split_ifs <;> simp [Multiset.count_cons] <;> omega
lemma cfg_succ (el N) : cfg el (N+1) = one (el N) + cfg el N := sum_range_succ_comm _ _
lemma cnt_cfg (el N q) : cnt q (cfg el N) = occ el N q := by
  induction N with
  --> ⊢ cnt q (cfg el 0) = occ el 0 q
  | zero => simp [cfg, occ, cnt]
  --> ih : cnt q (cfg el N) = occ el N q  ⊢ cnt q (cfg el (N + 1)) = occ el (N + 1) q
  | succ N ih => rw [cfg_succ, cnt_add, ih, occ, occ, sum_range_succ]
lemma occ_zero {el N q} : occ el N q = 0 ↔ ∀ t < N, el t ≠ q := by simp [occ]
lemma cfg_erase {el el1 : ℕ → ℕ} {n t} (ht : t < n + 1)
    (h : ∀ a < n, el1 a = el (if a < t then a else a + 1)) : cfg el (n+1) = one (el t) + cfg el1 n := by
  rw [cfg, cfg, sum_range, sum_range, Fin.sum_univ_succAbove _ ⟨t, ht⟩]
  --> ⊢ one (el ↑⟨t, ht⟩) + ∑ i, one (el ↑(⟨t, ht⟩.succAbove i)) = one (el t) + ∑ i, one (el1 ↑i)
  congr 1
  --> ⊢ ∑ i, one (el ↑(⟨t, ht⟩.succAbove i)) = ∑ i, one (el1 ↑i)
  refine sum_congr rfl fun a _ => ?_
  --> a : Fin n;  x✝ : a ∈ univ  ⊢ one (el ↑(⟨t, ht⟩.succAbove a)) = one (el1 ↑a)
  rw [h a a.2]
  --> ⊢ one (el ↑(⟨t, ht⟩.succAbove a)) = one (el (if ↑a < t then ↑a else ↑a + 1))
  by_cases e : a < t <;> simp [Fin.succAbove, Fin.lt_def, e]
lemma one_right (l x) : one (2 * l + 0) + x = (x.1, l ::ₘ x.2) := by simp [one, Prod.ext_iff]
lemma one_left (l x) : one (2 * l + 1) + x = (l ::ₘ x.1, x.2) := by
  simp [one, Prod.ext_iff]; /-> ⊢ (2 * l + 1) / 2 = l -/ omega

variable (b : Modes)
def Wt (x : Cfg × Cfg) : ℝ := b.wt x.1 * b.wt x.2
def Gam (x : Cfg × Cfg) : ℝ := b.gam x.1 + b.gam x.2
lemma Wt_pos (x) : 0 < Wt b x := mul_pos (b.wt_pos _) (b.wt_pos _)
def full (n : ℕ) : Finset (Cfg × Cfg) := (range n).biUnion fun k => b.lev (k+1) ×ˢ b.lev (n-k)
lemma mem_full {n x} : x ∈ full b n ↔
    x.1.card + x.2.card + 1 = n ∧ (∀ j ∈ x.1, j < b.p) ∧ ∀ j ∈ x.2, j < b.p := by
  simp only [full, mem_biUnion, mem_product, mem_lev, mem_range]
  --> ⊢ (∃ a < n, (Multiset.card x.1 + 1 = a + 1 ∧ ∀ j ∈ x.1, j < b.p) ∧ Multiset.card x.2 + 1 = n - a ∧ ∀ j ∈ x.2, j < b.p) ↔ …
  exact ⟨fun ⟨k, _, h, g⟩ => ⟨by omega, h.2, g.2⟩, fun ⟨_, h, g⟩ => ⟨_, by omega, ⟨rfl, h⟩, by omega, g⟩⟩
lemma sum_full (n) (g : Co) : ∑ x ∈ full b n, Wt b x * g x =
    ∑ k ∈ range n, b.av (k+1) fun a => b.av (n-k) fun c => g (a, c) := by
  rw [full, sum_biUnion]
  --> ⊢ ∑ x ∈ range n, ∑ i ∈ b.lev (x + 1) ×ˢ b.lev (n - x), Wt b i * g i = …
  · simp only [sum_product, av, Wt, mul_sum, mul_assoc]
  --> ⊢ (↑(range n)).PairwiseDisjoint fun k => b.lev (k + 1) ×ˢ b.lev (n - k)
  refine fun i _ j _ h => disjoint_left.2 fun x hi hj => h ?_
  --> i : ℕ;  x✝¹ : i ∈ ↑(range n);  j : ℕ;  x✝ : j ∈ ↑(range n);  h : i ≠ j;  x : Cfg × Cfg
  --> hi : x ∈ (fun k => b.lev (k + 1) ×ˢ b.lev (n - k)) i
  --> hj : x ∈ (fun k => b.lev (k + 1) ×ˢ b.lev (n - k)) j  ⊢ i = j
  have := card_lev (mem_product.1 hi).1; have := card_lev (mem_product.1 hj).1; /-> this✝ : Multiset.card x.1 + 1 = i + 1;  this : Multiset.card x.1 + 1 = j + 1 -/ omega

lemma cfg_spec {el : ℕ → ℕ} {N} (h : ∀ t < N, el t < 2 * b.p) : cfg el N ∈ full b (N+1) ∧
    Wt b (cfg el N) = (∏ t ∈ range N, (occ el t (el t) + 1) * (2 * b.κ (el t / 2) + occ el t (el t)))⁻¹ ∧
    Gam b (cfg el N) = ∑ t ∈ range N, occ el t (el t) * (2 * b.κ (el t / 2) + occ el t (el t) - 1) / 2 := by
  induction N with
  --> h : ∀ t < 0, el t < 2 * b.p
  --> ⊢ cfg el 0 ∈ full b (0 + 1) ∧ Wt b (cfg el 0) = (∏ t ∈ range 0, …)⁻¹ ∧ Gam b (cfg el 0) = ∑ t ∈ range 0, …
  | zero => simp [cfg, mem_full, Wt, Gam, wt, gam]
  | succ N ih =>
    --> ih : (∀ t < N, el t < 2 * b.p) → cfg el N ∈ full b (N + 1) ∧ Wt b (cfg el N) = (∏ t ∈ range N, (↑(occ el t (el t)) + 1) * (2 * b.κ (el t / 2) + ↑(occ el t (el t))))⁻¹ ∧ Gam b (cfg el N) = ∑ t ∈ range N, ↑(occ el t (el t)) * (2 * b.κ (el t / 2) + ↑(occ el t (el t)) - 1) / 2
    --> h : ∀ t < N + 1, el t < 2 * b.p
    --> ⊢ cfg el (N + 1) ∈ full b (N + 1 + 1) ∧ Wt b (cfg el (N + 1)) = (∏ t ∈ range (N + 1), …)⁻¹ ∧ Gam b (cfg el (N + 1)) = ∑ t ∈ range (N + 1), …
    obtain ⟨i, j, k⟩ := ih fun t ht => h t (by omega)
    --> i : cfg el N ∈ full b (N + 1)
    --> j : Wt b (cfg el N) = (∏ t ∈ range N, (↑(occ el t (el t)) + 1) * (2 * b.κ (el t / 2) + ↑(occ el t (el t))))⁻¹
    --> k : Gam b (cfg el N) = ∑ t ∈ range N, ↑(occ el t (el t)) * (2 * b.κ (el t / 2) + ↑(occ el t (el t)) - 1) / 2
    have l : el N / 2 < b.p := by have := h N (by omega); /-> this : el N < 2 * b.p -/ omega
    rw [cfg_succ, prod_range_succ, sum_range_succ, mul_inv, ← j, ← k, ← cnt_cfg]
    --> ⊢ one (el N) + cfg el N ∈ full b (N + 1 + 1) ∧ Wt b (one (el N) + cfg el N) = Wt b (cfg el N) * ((↑(cnt (el N) (cfg el N)) + 1) * (2 * b.κ (el N / 2) + ↑(cnt (el N) (cfg el N))))⁻¹ ∧ Gam b (one (el N) + cfg el N) = Gam b (cfg el N) + ↑(cnt (el N) (cfg el N)) * (2 * b.κ (el N / 2) + ↑(cnt (el N) (cfg el N)) - 1) / 2
    rw [mem_full] at i ⊢
    --> i : Multiset.card (cfg el N).1 + Multiset.card (cfg el N).2 + 1 = N + 1 ∧ (∀ j ∈ (cfg el N).1, j < b.p) ∧ ∀ j ∈ (cfg el N).2, j < b.p
    --> ⊢ (Multiset.card (one (el N) + cfg el N).1 + Multiset.card (one (el N) + cfg el N).2 + 1 = N + 1 + 1 ∧ (∀ j ∈ (one (el N) + cfg el N).1, j < b.p) ∧ ∀ j ∈ (one (el N) + cfg el N).2, j < b.p) ∧ …
    simp only [one, cnt, Wt, Gam]
    split_ifs <;> simp only [Prod.fst_add, Prod.snd_add, zero_add, Multiset.singleton_add, b.wt_cons l,
      b.gam_cons l, Multiset.card_cons, Multiset.forall_mem_cons, l, true_and] <;>
      exact ⟨⟨by omega, i.2⟩, by ring, by rw [rho]; ring⟩

def md (x : Co) (ν : Cfg × Cfg) (s l : ℕ) : ℝ :=
  x ν - ∑ j ∈ range l, x (one (2 * j + s) + ν) - x (one (2 * l + s) + ν) / 2

lemma Md_eq (n x y) : Md b n x y = ∑ ν ∈ full b n, Wt b ν * (x ν * y ν) :=
  (sum_full b n fun ν => x ν * y ν).symm
lemma Fd_eq (N x y) : Fd b N x y = ∑ ν ∈ full b N, Wt b ν * ∑ s ∈ range 2, ∑ l ∈ range b.p,
    2 * (b.κ l + cnt (2 * l + s) ν) * (md x ν s l * md y ν s l) +
    ∑ n ∈ full b (N+1), Wt b n * (Gam b n * (x n * y n)) := by
  have c k m (g : Cfg → Cfg → ℝ) : b.av k (fun a => b.av m (g a)) = b.av m fun n => b.av k (g · n) := by
    simp only [av, mul_sum]; rw [sum_comm]; /-> ⊢ ∑ y ∈ b.lev m, ∑ x ∈ b.lev k, b.wt x * (b.wt y * g x y) = ∑ x ∈ b.lev m, ∑ i ∈ b.lev k, b.wt x * (b.wt i * g i x) -/ simp only [mul_left_comm]
  have c0 l ν : cnt (2 * l + 0) ν = ν.2.count l := by simp [cnt]
  have c1 l ν : cnt (2 * l + 1) ν = ν.1.count l := by simp [cnt, show (2 * l + 1) / 2 = l by omega]
  rw [sum_full, sum_full]
  --> ⊢ Fd b N x y = (∑ k ∈ range N, b.av (k + 1) fun a => b.av (N - k) fun c => ∑ s ∈ range 2, ∑ l ∈ range b.p, 2 * (b.κ l + ↑(cnt (2 * l + s) (a, c))) * (md x (a, c) s l * md y (a, c) s l)) + ∑ k ∈ range (N + 1), b.av (k + 1) fun a => b.av (N + 1 - k) fun c => Gam b (a, c) * (x (a, c) * y (a, c))
  simp only [Fd, Fb, sum_range_succ _ 1, sum_range_one, md, one_left, one_right, c0, c1, Gam, add_mul,
    av_add, sum_add_distrib]
  rw [add_add_add_comm, add_comm (∑ _ ∈ range (N+1), b.av _ fun a => b.av (N + 1 - _) _)]
  congr 2
  · rw [sum_range_succ, Nat.sub_self, b.av_null fun _ _ => b.av_zero _, add_zero]; rfl
  · rw [sum_range_succ', b.av_null fun _ _ => b.av_zero _, add_zero]
    refine sum_congr rfl fun k hk => ?_
    --> k : ℕ;  hk : k ∈ range N
    --> ⊢ (b.av (N - (k + 1) + 1) fun n => b.av (k + 1) fun ν => ∑ l ∈ range b.p, b.aa l ν * (mid l (fun a => x (a, n)) ν * mid l (fun a => y (a, n)) ν)) = b.av (k + 1) fun n => b.av (N - k) fun n_1 => ∑ x_1 ∈ range b.p, 2 * (b.κ x_1 + ↑(Multiset.count x_1 n)) * ((x (n, n_1) - ∑ x_2 ∈ range x_1, x (x_2 ::ₘ n, n_1) - x (x_1 ::ₘ n, n_1) / 2) * (y (n, n_1) - ∑ x ∈ range x_1, y (x ::ₘ n, n_1) - y (x_1 ::ₘ n, n_1) / 2))
    rw [c, show N - (k+1) + 1 = N - k by rw [mem_range] at hk; omega]; /-> ⊢ (b.av (k + 1) fun n => b.av (N - k) fun x_1 => ∑ l ∈ range b.p, b.aa l n * (mid l (fun a => x (a, x_1)) n * mid l (fun a => y (a, x_1)) n)) = … -/ rfl
  --> ⊢ (∑ x_1 ∈ range (N + 1), b.av (x_1 + 1) fun n => b.av (N - x_1 + 1) fun n_1 => b.gam n_1 * (x (n, n_1) * y (n, n_1))) = ∑ x_1 ∈ range (N + 1), b.av (x_1 + 1) fun n => b.av (N + 1 - x_1) fun n_1 => b.gam n_1 * (x (n, n_1) * y (n, n_1))
  · exact sum_congr rfl fun k hk => by rw [show N + 1 - k = N - k + 1 by have := split hk; /-> k : ℕ;  hk : k ∈ range (N + 1);  this : k + (N - k) = N -/ omega]
  --> ⊢ (∑ x_1 ∈ range (N + 1), b.av (N - x_1 + 1) fun n => b.av (x_1 + 1) fun n_1 => b.gam n_1 * (x (n_1, n) * y (n_1, n))) = ∑ x_1 ∈ range (N + 1), b.av (x_1 + 1) fun a => b.av (N + 1 - x_1) fun n => b.gam a * (x (a, n) * y (a, n))
  · exact sum_congr rfl fun k hk => by rw [c, show N + 1 - k = N - k + 1 by have := split hk; omega]

/-- `M` configurations of `n + 1` particles, and `M1` of `n`, with the links between them. -/
structure Tables where
  n : ℕ
  M : ℕ
  M1 : ℕ
  el : ℕ → ℕ → ℕ
  el1 : ℕ → ℕ → ℕ
  up : ℕ → ℕ → ℕ
  dn : ℕ → ℕ → ℕ
  len : ℕ → ℕ
  C : ℕ → ℝ
  inj : ∀ v < M1, ∀ w < M1, (∀ t < n, el1 v t = el1 w t) → v = w
  low : ∀ v < M1, len v ≤ b.p ∧ ∀ t < n, el1 v t < 2 * b.p ∧ el1 v t ≤ el1 v (t-1)
  raise : ∀ v < M1, ∀ q < 2 * len v, ∃ t, up v q < M ∧ t < n + 1 ∧ el (up v q) t = q ∧ dn (up v q) t = v
  lower : ∀ i < M, ∀ t < n + 1, dn i t < M1 ∧ el i t < 2 * len (dn i t) ∧ up (dn i t) (el i t) = i ∧
    ∀ a < n, el1 (dn i t) a = el i (if a < t then a else a + 1)
  cont : ∀ v < M1, ∑ j ∈ range (len v), C (up v (2 * j + 1)) = ∑ j ∈ range (len v), C (up v (2 * j))

namespace Tables
variable {b} (T : Tables b)
def c (i : ℕ) := cfg (T.el i) (T.n + 1)
def c1 (v : ℕ) := cfg (T.el1 v) T.n

lemma c1_inj {v w} (hv : v < T.M1) (hw : w < T.M1) (e : T.c1 v = T.c1 w) : v = w := by
  have s {v} (hv : v < T.M1) : ((List.range T.n).map (T.el1 v)).Pairwise (· ≥ ·) := by
    rw [← List.isChain_iff_pairwise, List.isChain_iff_getElem]
    --> ⊢ ∀ (i : ℕ) (_hi : i + 1 < ….length), (List.map (T.el1 v) (List.range T.n))[i] ≥ (List.map (T.el1 v) (List.range T.n))[i + 1]
    intro i hi
    --> i : ℕ;  hi : i + 1 < (List.map (T.el1 v) (List.range T.n)).length
    simpa using ((T.low v hv).2 (i+1) (by simpa using hi)).2
  have o (el : ℕ → ℕ) N q : ((List.range N).map el).count q = occ el N q := by
    induction N with
    --> ⊢ List.count q (List.map el (List.range 0)) = occ el 0 q
    | zero => rfl
    | succ N ih =>
      --> ih : List.count q (List.map el (List.range N)) = occ el N q
      --> ⊢ List.count q (List.map el (List.range (N + 1))) = occ el (N + 1) q
      rw [occ, sum_range_succ, ← occ, ← ih]; /-> ⊢ … = List.count q (List.map el (List.range N)) + if el N = q then 1 else 0 -/ simp [List.range_succ, List.count_cons]
  have := List.Perm.eq_of_pairwise' (s hv) (s hw) (List.perm_iff_count.2 fun q => by
    --> q : ℕ
    --> ⊢ List.count q (List.map (T.el1 v) (List.range T.n)) = List.count q (List.map (T.el1 w) (List.range T.n))
    simp only [o, ← cnt_cfg]; /-> ⊢ cnt q (cfg (T.el1 v) T.n) = cnt q (cfg (T.el1 w) T.n) -/ exact congrArg _ e)
  --> this : List.map (T.el1 v) (List.range T.n) = List.map (T.el1 w) (List.range T.n)
  exact T.inj v hv w hw (by simpa using this)

lemma c_dn {i t} (hi : i < T.M) (ht : t < T.n + 1) : T.c i = one (T.el i t) + T.c1 (T.dn i t) :=
  cfg_erase ht (T.lower i hi t ht).2.2.2
lemma c_up {v q} (hv : v < T.M1) (hq : q < 2 * T.len v) :
    T.up v q < T.M ∧ T.c (T.up v q) = one q + T.c1 v := by
  obtain ⟨t, h, ht, e, d⟩ := T.raise v hv q hq
  --> t : ℕ;  h : T.up v q < T.M;  ht : t < T.n + 1;  e : T.el (T.up v q) t = q;  d : T.dn (T.up v q) t = v
  exact ⟨h, by rw [T.c_dn h ht, e, d]⟩
lemma find {i q ν} (hi : i < T.M) (e : T.c i = one q + ν) :
    ∃ t < T.n + 1, occ (T.el i) t q = 0 ∧ T.el i t = q ∧ T.c1 (T.dn i t) = ν := by
  have ex : ∃ t < T.n + 1, T.el i t = q := by
    by_contra! h
    --> h : ∀ t < T.n + 1, T.el i t ≠ q  ⊢ False
    rw [← occ_zero, ← cnt_cfg, ← c, e, cnt_add] at h; /-> h : (cnt q ν + if q = q then 1 else 0) = 0 -/ simp at h
  obtain ⟨h, k⟩ := Nat.find_spec ex
  --> h : Nat.find ex < T.n + 1;  k : T.el i (Nat.find ex) = q
  refine ⟨_, h, occ_zero.2 fun t ht e => Nat.find_min ex ht ⟨by omega, e⟩, k, ?_⟩
  --> ⊢ T.c1 (T.dn i (Nat.find ex)) = ν
  rw [T.c_dn hi h, k] at e; /-> e : one q + T.c1 (T.dn i (Nat.find ex)) = one q + ν -/ exact add_left_cancel e
lemma find' {i q v} (hi : i < T.M) (hv : v < T.M1) (e : T.c i = one q + T.c1 v) :
    q < 2 * T.len v ∧ T.up v q = i := by
  obtain ⟨t, ht, -, rfl, d⟩ := T.find hi e
  --> t : ℕ;  ht : t < T.n + 1;  d : T.c1 (T.dn i t) = T.c1 v;  e : T.c i = one (T.el i t) + T.c1 v
  --> ⊢ T.el i t < 2 * T.len v ∧ T.up v (T.el i t) = i
  obtain ⟨h, l, u, -⟩ := T.lower i hi t ht
  --> h : T.dn i t < T.M1;  l : T.el i t < 2 * T.len (T.dn i t);  u : T.up (T.dn i t) (T.el i t) = i
  exact T.c1_inj h hv d ▸ ⟨l, u⟩
lemma c_inj {i j} (hi : i < T.M) (hj : j < T.M) (e : T.c i = T.c j) : i = j := by
  obtain ⟨h, -, u, -⟩ := T.lower j hj 0 (by omega)
  --> h : T.dn j 0 < T.M1;  u : T.up (T.dn j 0) (T.el j 0) = j
  exact (T.find' hi h (e.trans (T.c_dn hj (by omega)))).2.symm.trans u
lemma el_lt {i} (hi : i < T.M) : ∀ t < T.n + 1, T.el i t < 2 * b.p := fun t ht => by
  --> ⊢ T.el i t < 2 * b.p
  obtain ⟨h, l, -⟩ := T.lower i hi t ht
  --> h : T.dn i t < T.M1;  l : T.el i t < 2 * T.len (T.dn i t)
  have := (T.low _ h).1; /-> this : T.len (T.dn i t) ≤ b.p -/ omega
lemma el1_lt {v} (hv : v < T.M1) : ∀ t < T.n, T.el1 v t < 2 * b.p := fun t ht => ((T.low v hv).2 t ht).1

def top (x : Cfg × Cfg) : ℝ := ∑ i ∈ range T.M, if T.c i = x then T.C i else 0
/-- The trial function's coefficients, and those of its trace. -/
def co : Co := fun x => if x ∈ full b (T.n + 1) then ∑ j ∈ range b.p, T.top (one (2 * j) + x) else T.top x
def tr (v : ℕ) : ℝ := ∑ j ∈ range (T.len v), T.C (T.up v (2 * j))

lemma top_c {i} (hi : i < T.M) : T.top (T.c i) = T.C i := by
  rw [top, sum_eq_single_of_mem i (mem_range.2 hi), if_pos rfl]
  --> ⊢ ∀ b_1 ∈ range T.M, b_1 ≠ i → (if T.c b_1 = T.c i then T.C b_1 else 0) = 0
  exact fun j hj ne => if_neg fun e => ne (T.c_inj (mem_range.1 hj) hi e)
lemma top_out {ν} (h : ∀ v < T.M1, T.c1 v ≠ ν) (q) : T.top (one q + ν) = 0 :=
  sum_eq_zero fun i hi => if_neg fun e => by
    --> ⊢ False
    obtain ⟨t, ht, -, -, e⟩ := T.find (mem_range.1 hi) e
    --> t : ℕ;  ht : t < T.n + 1;  e : T.c1 (T.dn i t) = ν
    exact h _ (T.lower i (mem_range.1 hi) t ht).1 e
lemma top_in {v s} (hv : v < T.M1) (hs : s < 2) (j) :
    T.top (one (2 * j + s) + T.c1 v) = if j < T.len v then T.C (T.up v (2 * j + s)) else 0 := by
  split_ifs with h
  --> h : j < T.len v  ⊢ T.top (one (2 * j + s) + T.c1 v) = T.C (T.up v (2 * j + s))
  · obtain ⟨l, e⟩ := T.c_up hv (q := 2 * j + s) (by omega)
    --> l : T.up v (2 * j + s) < T.M;  e : T.c (T.up v (2 * j + s)) = one (2 * j + s) + T.c1 v
    rw [← e, T.top_c l]
  --> h : ¬j < T.len v  ⊢ T.top (one (2 * j + s) + T.c1 v) = 0
  · exact sum_eq_zero fun i hi => if_neg fun e => by have := (T.find' (mem_range.1 hi) hv e).1; /-> i : ℕ;  hi : i ∈ range T.M;  e : T.c i = one (2 * j + s) + T.c1 v;  this : 2 * j + s < 2 * T.len v  ⊢ False -/ omega
lemma tr_eq {v s} (hv : v < T.M1) (hs : s < 2) :
    ∑ j ∈ range (T.len v), T.C (T.up v (2 * j + s)) = T.tr v := by
  interval_cases s
  --> hs : 0 < 2  ⊢ ∑ j ∈ range (T.len v), T.C (T.up v (2 * j + 0)) = T.tr v
  exacts [rfl, T.cont v hv]
lemma top_sum {v s l} (hv : v < T.M1) (hs : s < 2) (h : T.len v ≤ l) :
    ∑ j ∈ range l, T.top (one (2 * j + s) + T.c1 v) = T.tr v := by
  simp only [T.top_in hv hs, ← sum_filter, ← T.tr_eq hv hs]
  --> ⊢ ∑ a ∈ range l with a < T.len v, T.C (T.up v (2 * a + s)) = ∑ a ∈ range (T.len v), T.C (T.up v (2 * a + s))
  congr 1; ext; simp; /-> ⊢ a✝ < T.len v → a✝ < l -/ omega
lemma co_one {ν} (h : ν ∈ full b (T.n + 1)) (q) : T.co (one q + ν) = T.top (one q + ν) := by
  refine if_neg fun k => ?_
  --> k : one q + ν ∈ full b (T.n + 1)  ⊢ False
  have h := ((mem_full b).1 h).1
  --> h : Multiset.card ν.1 + Multiset.card ν.2 + 1 = T.n + 1
  have k := ((mem_full b).1 k).1
  --> k : Multiset.card (one q + ν).1 + Multiset.card (one q + ν).2 + 1 = T.n + 1
  unfold one at k; /-> k : Multiset.card ((if q % 2 = 0 then (0, {q / 2}) else ({q / 2}, 0)) + ν).1 + Multiset.card ((if q % 2 = 0 then (0, {q / 2}) else ({q / 2}, 0)) + ν).2 + 1 = T.n + 1 -/ split_ifs at k <;> simp at k <;> omega
lemma co_top {x} (h : x ∈ full b (T.n + 2)) : T.co x = T.top x :=
  if_neg fun k => by have := ((mem_full b).1 h).1; have := ((mem_full b).1 k).1; /-> this✝ : Multiset.card x.1 + Multiset.card x.2 + 1 = T.n + 2;  this : Multiset.card x.1 + Multiset.card x.2 + 1 = T.n + 1  ⊢ False -/ omega
lemma c1_mem {v} (hv : v < T.M1) : T.c1 v ∈ full b (T.n + 1) := (cfg_spec b (T.el1_lt hv)).1
lemma c_mem {i} (hi : i < T.M) : T.c i ∈ full b (T.n + 2) := (cfg_spec b (T.el_lt hi)).1
lemma co_in {v} (hv : v < T.M1) : T.co (T.c1 v) = T.tr v := by
  rw [co, if_pos (T.c1_mem hv)]
  --> ⊢ ∑ j ∈ range b.p, T.top (one (2 * j) + T.c1 v) = T.tr v
  simpa only [add_zero] using T.top_sum (s := 0) hv (by omega) (T.low v hv).1
lemma co_out {ν} (m : ν ∈ full b (T.n + 1)) (h : ∀ v < T.M1, T.c1 v ≠ ν) : T.co ν = 0 := by
  simp [co, m, T.top_out h]

lemma continuous : Cont b (T.n + 1) T.co := by
  have key ν (m : ν ∈ full b (T.n + 1)) s (hs : s < 2) :
      T.co ν - ∑ j ∈ range b.p, T.co (one (2 * j + s) + ν) = 0 := by
    simp only [T.co_one m]
    --> ⊢ T.co ν - ∑ x ∈ range b.p, T.top (one (2 * x + s) + ν) = 0
    by_cases! h : ∀ v < T.M1, T.c1 v ≠ ν
    --> h : ∀ v < T.M1, T.c1 v ≠ ν
    · simp [T.co_out m h, T.top_out h]
    --> h : ∃ v < T.M1, T.c1 v = ν
    · obtain ⟨v, hv, rfl⟩ := h
      --> v : ℕ;  hv : v < T.M1;  m : T.c1 v ∈ full b (T.n + 1)
      --> ⊢ T.co (T.c1 v) - ∑ x ∈ range b.p, T.top (one (2 * x + s) + T.c1 v) = 0
      rw [T.co_in hv, T.top_sum hv hs (T.low v hv).1, sub_self]
  intro k m h a ha n hn
  --> k m : ℕ;  h : k + m + 1 = T.n + 1;  a : Cfg;  ha : a ∈ b.lev (k + 1);  n : Cfg
  --> hn : n ∈ b.lev (m + 1)  ⊢ tl b.p (fun n => T.co (a, n)) n = 0 ∧ tl b.p (fun a => T.co (a, n)) a = 0
  rw [mem_lev] at ha hn
  --> ha : Multiset.card a + 1 = k + 1 ∧ ∀ j ∈ a, j < b.p
  --> hn : Multiset.card n + 1 = m + 1 ∧ ∀ j ∈ n, j < b.p
  have m : (a, n) ∈ full b (T.n + 1) := (mem_full b).2 ⟨by simp only; omega, ha.2, hn.2⟩
  exact ⟨by simpa only [one_right, tl] using key _ m 0 two_pos,
    by simpa only [one_left, tl] using key _ m 1 one_lt_two⟩

lemma transfer {M} {c : ℕ → Cfg × Cfg} {S : Finset (Cfg × Cfg)} (m : ∀ {i}, i < M → c i ∈ S)
    (inj : ∀ {i j}, i < M → j < M → c i = c j → i = j) (g : Co) :
    ((∀ x ∈ S, (∀ i < M, c i ≠ x) → g x = 0) → ∑ x ∈ S, g x = ∑ i ∈ range M, g (c i)) ∧
    ((∀ x, 0 ≤ g x) → ∑ i ∈ range M, g (c i) ≤ ∑ x ∈ S, g x) := by
  have s : (range M).image c ⊆ S := image_subset_iff.2 fun i hi => m (mem_range.1 hi)
  rw [← sum_image fun i hi j hj => inj (mem_range.1 hi) (mem_range.1 hj)]
  --> ⊢ (… → ∑ x ∈ S, g x = ∑ x ∈ image (fun i => c i) (range M), g x) ∧ ((∀ (x : Cfg × Cfg), 0 ≤ g x) → ∑ x ∈ image (fun i => c i) (range M), g x ≤ ∑ x ∈ S, g x)
  exact ⟨fun h => (sum_subset s fun x hx k => h x hx (by simpa using k)).symm,
    fun h => sum_le_sum_of_subset_of_nonneg s fun x _ _ => h x⟩

def a2 (v s l : ℕ) : ℝ := 2 * (b.κ l + occ (T.el1 v) T.n (2 * l + s))
def slope (v s l : ℕ) : ℝ :=
  ∑ j ∈ range (T.len v - l), T.C (T.up v (2 * (l + j) + s)) - T.C (T.up v (2 * l + s)) / 2
lemma a2_pos (v s l) : 0 < T.a2 v s l := by have := b.κ_pos l; unfold a2; /-> this : 0 < b.κ l  ⊢ 0 < 2 * (b.κ l + ↑(occ (T.el1 v) T.n (2 * l + s))) -/ positivity

lemma md_in {v s l} (hv : v < T.M1) (hs : s < 2) :
    md T.co (T.c1 v) s l = if l < T.len v then T.slope v s l else 0 := by
  simp only [md, T.co_one (T.c1_mem hv), T.co_in hv]
  --> ⊢ T.tr v - ∑ x ∈ range l, T.top (one (2 * x + s) + T.c1 v) - T.top (one (2 * l + s) + T.c1 v) / 2 = …
  split_ifs with h
  --> h : l < T.len v  ⊢ … = T.slope v s l
  · rw [slope, ← sum_Ico_eq_sum_range fun j => T.C (T.up v (2 * j + s)), sum_Ico_eq_sub _ h.le,
      T.tr_eq hv hs, T.top_in hv hs, if_pos h]
    --> ⊢ … - T.C (T.up v (2 * l + s)) / 2 = T.tr v - ∑ k ∈ range l, T.C (T.up v (2 * k + s)) - T.C (T.up v (2 * l + s)) / 2
    congr 2
    --> ⊢ ∑ x ∈ range l, T.top (one (2 * x + s) + T.c1 v) = ∑ k ∈ range l, T.C (T.up v (2 * k + s))
    exact sum_congr rfl fun j hj => by rw [T.top_in hv hs, if_pos ((mem_range.1 hj).trans h)]
  --> h : ¬l < T.len v
  --> ⊢ T.tr v - ∑ x ∈ range l, T.top (one (2 * x + s) + T.c1 v) - T.top (one (2 * l + s) + T.c1 v) / 2 = 0
  · rw [T.top_sum hv hs (not_lt.1 h), T.top_in hv hs, if_neg h]; /-> ⊢ T.tr v - T.tr v - 0 / 2 = 0 -/ ring

lemma sum_top (g : Co) : ∑ x ∈ full b (T.n + 2), T.co x * g x = ∑ i ∈ range T.M, T.C i * g (T.c i) := by
  rw [(transfer T.c_mem T.c_inj _).1 fun x hx h => by
    --> x : Cfg × Cfg;  hx : x ∈ full b (T.n + 2);  h : ∀ i < T.M, T.c i ≠ x  ⊢ T.co x * g x = 0
    rw [T.co_top hx, top, sum_eq_zero fun i hi => if_neg (h i (mem_range.1 hi)), zero_mul]]
  --> ⊢ ∑ i ∈ range T.M, T.co (T.c i) * g (T.c i) = ∑ i ∈ range T.M, T.C i * g (T.c i)
  exact sum_congr rfl fun i hi => by rw [T.co_top (T.c_mem (mem_range.1 hi)), T.top_c (mem_range.1 hi)]

lemma Hd_eq (Z e x) : Hd b (T.n + 1) Z e T.co x =
    ∑ v ∈ range T.M1, Wt b (T.c1 v) * (∑ s ∈ range 2, ∑ l ∈ range (T.len v),
      T.a2 v s l * T.slope v s l * md x (T.c1 v) s l - 2 * Z * T.tr v * x (T.c1 v)) +
    ∑ i ∈ range T.M, T.C i * (Wt b (T.c i) * (Gam b (T.c i) + e) * x (T.c i)) := by
  rw [← T.sum_top fun n => Wt b n * (Gam b n + e) * x n, Hd, Fd_eq, Md_eq, Md_eq, add_sub_right_comm,
    add_assoc, mul_sum, mul_sum, ← sum_sub_distrib, ← sum_add_distrib]
  --> ⊢ ∑ x_1 ∈ full b (T.n + 1), (Wt b x_1 * ∑ s ∈ range 2, ∑ l ∈ range b.p, 2 * (b.κ l + ↑(cnt (2 * l + s) x_1)) * (md T.co x_1 s l * md x x_1 s l) - 2 * Z * (Wt b x_1 * (T.co x_1 * x x_1))) + ∑ x_1 ∈ full b (T.n + 1 + 1), (Wt b x_1 * (Gam b x_1 * (T.co x_1 * x x_1)) + e * (Wt b x_1 * (T.co x_1 * x x_1))) = … + ∑ x_1 ∈ full b (T.n + 2), T.co x_1 * (Wt b x_1 * (Gam b x_1 + e) * x x_1)
  refine congrArg₂ _ ?_ (sum_congr rfl fun _ _ => by ring)
  --> ⊢ ∑ x_1 ∈ full b (T.n + 1), (Wt b x_1 * ∑ s ∈ range 2, ∑ l ∈ range b.p, 2 * (b.κ l + ↑(cnt (2 * l + s) x_1)) * (md T.co x_1 s l * md x x_1 s l) - 2 * Z * (Wt b x_1 * (T.co x_1 * x x_1))) = ∑ v ∈ range T.M1, Wt b (T.c1 v) * (∑ s ∈ range 2, ∑ l ∈ range (T.len v), T.a2 v s l * T.slope v s l * md x (T.c1 v) s l - 2 * Z * T.tr v * x (T.c1 v))
  rw [(transfer T.c1_mem T.c1_inj _).1 fun ν m h => by simp [md, T.co_out m h, T.co_one m, T.top_out h]]
  --> ⊢ ∑ i ∈ range T.M1, (Wt b (T.c1 i) * ∑ s ∈ range 2, ∑ l ∈ range b.p, 2 * (b.κ l + ↑(cnt (2 * l + s) (T.c1 i))) * (md T.co (T.c1 i) s l * md x (T.c1 i) s l) - 2 * Z * (Wt b (T.c1 i) * (T.co (T.c1 i) * x (T.c1 i)))) = …
  refine sum_congr rfl fun v hv => ?_
  --> v : ℕ;  hv : v ∈ range T.M1
  --> ⊢ Wt b (T.c1 v) * ∑ s ∈ range 2, ∑ l ∈ range b.p, 2 * (b.κ l + ↑(cnt (2 * l + s) (T.c1 v))) * (md T.co (T.c1 v) s l * md x (T.c1 v) s l) - 2 * Z * (Wt b (T.c1 v) * (T.co (T.c1 v) * x (T.c1 v))) = …
  rw [mem_range] at hv
  --> hv : v < T.M1
  rw [T.co_in hv, sum_congr rfl (g := fun s => ∑ l ∈ range (T.len v),
    T.a2 v s l * T.slope v s l * md x (T.c1 v) s l) fun s hs => ?_]
  --> ⊢ Wt b (T.c1 v) * … - 2 * Z * (Wt b (T.c1 v) * (T.tr v * x (T.c1 v))) = Wt b (T.c1 v) * (∑ s ∈ range 2, ∑ l ∈ range (T.len v), T.a2 v s l * T.slope v s l * md x (T.c1 v) s l - 2 * Z * T.tr v * x (T.c1 v))
  · ring
  --> s : ℕ;  hs : s ∈ range 2
  --> ⊢ ∑ l ∈ range b.p, 2 * (b.κ l + ↑(cnt (2 * l + s) (T.c1 v))) * (md T.co (T.c1 v) s l * md x (T.c1 v) s l) = ∑ l ∈ range (T.len v), T.a2 v s l * T.slope v s l * md x (T.c1 v) s l
  rw [mem_range] at hs
  --> hs : s < 2
  refine (sum_subset_zero_on_sdiff (range_mono (T.low v hv).1) (fun l hl => ?_) fun l hl => ?_).symm
  --> l : ℕ;  hl : l ∈ range b.p \ range (T.len v)
  --> ⊢ 2 * (b.κ l + ↑(cnt (2 * l + s) (T.c1 v))) * (md T.co (T.c1 v) s l * md x (T.c1 v) s l) = 0
  · rw [T.md_in hv hs, if_neg (by simp at hl; omega)]; /-> ⊢ 2 * (b.κ l + ↑(cnt (2 * l + s) (T.c1 v))) * (0 * md x (T.c1 v) s l) = 0 -/ ring
  --> l : ℕ;  hl : l ∈ range (T.len v)
  --> ⊢ … = 2 * (b.κ l + ↑(cnt (2 * l + s) (T.c1 v))) * (md T.co (T.c1 v) s l * md x (T.c1 v) s l)
  · rw [T.md_in hv hs, if_pos (mem_range.1 hl), a2, c1, cnt_cfg]; /-> ⊢ 2 * (b.κ l + ↑(occ (T.el1 v) T.n (2 * l + s))) * T.slope v s l * md x (cfg (T.el1 v) T.n) s l = 2 * (b.κ l + ↑(occ (T.el1 v) T.n (2 * l + s))) * (T.slope v s l * md x (cfg (T.el1 v) T.n) s l) -/ ring

def mass : ℝ := ∑ i ∈ range T.M, Wt b (T.c i) * T.C i ^ 2
def form (Z e : ℝ) : ℝ :=
  ∑ v ∈ range T.M1, Wt b (T.c1 v) * (∑ s ∈ range 2, ∑ l ∈ range (T.len v),
    T.a2 v s l * T.slope v s l ^ 2 - 2 * Z * T.tr v ^ 2) +
  ∑ i ∈ range T.M, Wt b (T.c i) * (Gam b (T.c i) * T.C i ^ 2) + e * T.mass

lemma form_eq (Z e) : Hd b (T.n + 1) Z e T.co T.co = T.form Z e := by
  rw [Hd_eq, form, mass, add_assoc, mul_sum, ← sum_add_distrib]
  congr 1 <;> refine sum_congr rfl fun v hv => ?_ <;> rw [mem_range] at hv
  --> v : ℕ;  hv : v < T.M1
  --> ⊢ Wt b (T.c1 v) * (∑ s ∈ range 2, ∑ l ∈ range (T.len v), T.a2 v s l * T.slope v s l * md T.co (T.c1 v) s l - 2 * Z * T.tr v * T.co (T.c1 v)) = Wt b (T.c1 v) * (∑ s ∈ range 2, ∑ l ∈ range (T.len v), T.a2 v s l * T.slope v s l ^ 2 - 2 * Z * T.tr v ^ 2)
  · rw [T.co_in hv]; congr 2
    --> ⊢ ∑ s ∈ range 2, ∑ l ∈ range (T.len v), T.a2 v s l * T.slope v s l * md T.co (T.c1 v) s l = ∑ s ∈ range 2, ∑ l ∈ range (T.len v), T.a2 v s l * T.slope v s l ^ 2
    · refine sum_congr rfl fun s hs => sum_congr rfl fun l hl => ?_
      --> s : ℕ;  hs : s ∈ range 2;  l : ℕ;  hl : l ∈ range (T.len v)
      --> ⊢ T.a2 v s l * T.slope v s l * md T.co (T.c1 v) s l = T.a2 v s l * T.slope v s l ^ 2
      rw [T.md_in hv (mem_range.1 hs), if_pos (mem_range.1 hl)]; /-> ⊢ T.a2 v s l * T.slope v s l * T.slope v s l = T.a2 v s l * T.slope v s l ^ 2 -/ ring
    --> ⊢ 2 * Z * T.tr v * T.tr v = 2 * Z * T.tr v ^ 2
    · ring
  --> v : ℕ;  hv : v < T.M
  --> ⊢ T.C v * (Wt b (T.c v) * (Gam b (T.c v) + e) * T.co (T.c v)) = Wt b (T.c v) * (Gam b (T.c v) * T.C v ^ 2) + e * (Wt b (T.c v) * T.C v ^ 2)
  · rw [T.co_top (T.c_mem hv), T.top_c hv]; /-> ⊢ T.C v * (Wt b (T.c v) * (Gam b (T.c v) + e) * T.C v) = … -/ ring
lemma mass_eq : Md b (T.n + 1 + 1) T.co T.co = T.mass := by
  have h0 := T.form_eq 0 0
  --> h0 : Hd b (T.n + 1) 0 0 T.co T.co = T.form 0 0
  have h1 := T.form_eq 0 1
  --> h1 : Hd b (T.n + 1) 0 1 T.co T.co = T.form 0 1
  simp only [Hd, form] at h0 h1; linarith

lemma links (g : ℕ → ℕ → ℝ) : ∑ v ∈ range T.M1, ∑ s ∈ range 2, ∑ l ∈ range (T.len v), g v (2 * l + s) =
    ∑ i ∈ range T.M, ∑ t ∈ range (T.n + 1),
      if occ (T.el i) t (T.el i t) = 0 then g (T.dn i t) (T.el i t) else 0 := by
  have e (f : ℕ → ℝ) L : ∑ s ∈ range 2, ∑ l ∈ range L, f (2 * l + s) = ∑ q ∈ range (2 * L), f q := by
    rw [sum_comm]
    --> ⊢ ∑ y ∈ range L, ∑ x ∈ range 2, f (2 * y + x) = ∑ q ∈ range (2 * L), f q
    induction L with
    --> ⊢ ∑ y ∈ range 0, ∑ x ∈ range 2, f (2 * y + x) = ∑ q ∈ range (2 * 0), f q
    | zero => simp
    --> ih : ∑ y ∈ range L, ∑ x ∈ range 2, f (2 * y + x) = ∑ q ∈ range (2 * L), f q
    --> ⊢ ∑ y ∈ range (L + 1), ∑ x ∈ range 2, f (2 * y + x) = ∑ q ∈ range (2 * (L + 1)), f q
    | succ L ih => rw [sum_range_succ, ih, mul_add, sum_range_add]
  simp only [e, ← sum_filter]
  --> ⊢ ∑ x ∈ range T.M1, ∑ q ∈ range (2 * T.len x), g x q = ∑ x ∈ range T.M, ∑ a ∈ range (T.n + 1) with occ (T.el x) a (T.el x a) = 0, g (T.dn x a) (T.el x a)
  rw [sum_sigma', sum_sigma']
  --> ⊢ ∑ x ∈ (range T.M1).sigma fun x => range (2 * T.len x), g x.fst x.snd = ∑ x ∈ (range T.M).sigma fun x => {a ∈ range (T.n + 1) | occ (T.el x) a (T.el x a) = 0}, g (T.dn x.fst x.snd) (T.el x.fst x.snd)
  symm
  --> ⊢ … = ∑ x ∈ (range T.M1).sigma fun x => range (2 * T.len x), g x.fst x.snd
  refine sum_bij (fun x _ => ⟨T.dn x.1 x.2, T.el x.1 x.2⟩) ?_ ?_ ?_ fun _ _ => rfl <;>
    simp only [mem_sigma, mem_filter, mem_range, Sigma.forall, Sigma.mk.injEq, heq_eq_eq]
  --> ⊢ ∀ (a b_1 : ℕ), a < T.M ∧ b_1 < T.n + 1 ∧ occ (T.el a) b_1 (T.el a b_1) = 0 → T.dn a b_1 < T.M1 ∧ T.el a b_1 < 2 * T.len (T.dn a b_1)
  · rintro i t ⟨hi, ht, -⟩; /-> i t : ℕ;  hi : i < T.M;  ht : t < T.n + 1  ⊢ T.dn i t < T.M1 ∧ T.el i t < 2 * T.len (T.dn i t) -/ exact ⟨(T.lower i hi t ht).1, (T.lower i hi t ht).2.1⟩
  --> ⊢ ∀ (a b_1 : ℕ), a < T.M ∧ b_1 < T.n + 1 ∧ occ (T.el a) b_1 (T.el a b_1) = 0 → ∀ (a_1 b_2 : ℕ), a_1 < T.M ∧ b_2 < T.n + 1 ∧ occ (T.el a_1) b_2 (T.el a_1 b_2) = 0 → T.dn a b_1 = T.dn a_1 b_2 ∧ T.el a b_1 = T.el a_1 b_2 → a = a_1 ∧ b_1 = b_2
  · rintro i t ⟨hi, ht, o⟩ j s ⟨hj, hs, o'⟩ ⟨d, e⟩
    --> i t : ℕ;  hi : i < T.M;  ht : t < T.n + 1;  o : occ (T.el i) t (T.el i t) = 0;  j s : ℕ;  hj : j < T.M
    --> hs : s < T.n + 1;  o' : occ (T.el j) s (T.el j s) = 0;  d : T.dn i t = T.dn j s
    --> e : T.el i t = T.el j s  ⊢ i = j ∧ t = s
    obtain rfl : i = j := by rw [← (T.lower i hi t ht).2.2.1, d, e, (T.lower j hj s hs).2.2.1]
    --> ⊢ i = i ∧ t = s
    exact ⟨rfl, le_antisymm (not_lt.1 fun h => occ_zero.1 o s h e.symm) (not_lt.1 fun h => occ_zero.1 o' t h e)⟩
  --> ⊢ ∀ (a b_1 : ℕ), a < T.M1 ∧ b_1 < 2 * T.len a → ∃ a_2, ∃ (_ : a_2.fst < T.M ∧ a_2.snd < T.n + 1 ∧ occ (T.el a_2.fst) a_2.snd (T.el a_2.fst a_2.snd) = 0), T.dn a_2.fst a_2.snd = a ∧ T.el a_2.fst a_2.snd = b_1
  · rintro v q ⟨hv, hq⟩
    --> v q : ℕ;  hv : v < T.M1;  hq : q < 2 * T.len v
    --> ⊢ ∃ a, ∃ (_ : a.fst < T.M ∧ a.snd < T.n + 1 ∧ occ (T.el a.fst) a.snd (T.el a.fst a.snd) = 0), T.dn a.fst a.snd = v ∧ T.el a.fst a.snd = q
    obtain ⟨hi, e⟩ := T.c_up hv hq
    --> hi : T.up v q < T.M;  e : T.c (T.up v q) = one q + T.c1 v
    obtain ⟨t, ht, o, e, d⟩ := T.find hi e
    --> t : ℕ;  ht : t < T.n + 1;  o : occ (T.el (T.up v q)) t q = 0;  e : T.el (T.up v q) t = q
    --> d : T.c1 (T.dn (T.up v q) t) = T.c1 v
    exact ⟨⟨T.up v q, t⟩, ⟨hi, ht, by simpa only [e] using o⟩, T.c1_inj (T.lower _ hi t ht).1 hv d, e⟩

variable (Z e α β γ : ℝ) (F : ℕ → ℕ → ℝ)
/-- What is left of the equation in the bulk, if `F` is the flux. -/
def bulk (i : ℕ) : ℝ := (Gam b (T.c i) + e) * T.C i - ∑ t ∈ range (T.n + 1),
  if occ (T.el i) t (T.el i t) = 0 then
    (occ (T.el1 (T.dn i t)) T.n (T.el i t) + 1) *
      (2 * b.κ (T.el i t / 2) + occ (T.el1 (T.dn i t)) T.n (T.el i t)) / 2 *
      (F (T.dn i t) (T.el i t) + F (T.dn i t) (T.el i t + 2)) else 0
def cost : ℝ := ∑ v ∈ range T.M1, Wt b (T.c1 v) * ((∑ s ∈ range 2, ∑ l ∈ range (T.len v),
    (T.a2 v s l * T.slope v s l - F v (2 * l + s) + F v (2 * l + s + 2)) ^ 2 / T.a2 v s l) / α +
    (F v 0 + F v 1 - 2 * Z * T.tr v) ^ 2 / β) + (∑ i ∈ range T.M, Wt b (T.c i) * T.bulk e F i ^ 2) / γ

variable {α β γ F}
lemma residual (hα : 0 < α) (hβ : 0 < β) (hγ : 0 < γ) (hF : ∀ v s, F v (2 * T.len v + s) = 0) (x t) :
    0 ≤ α * Fd b (T.n + 1) x x + β * Md b (T.n + 1) x x + γ * Md b (T.n + 2) x x +
      t * (2 * Hd b (T.n + 1) Z e T.co x) + t ^ 2 * T.cost Z e α β γ F := by
  have sq {a : ℝ} (h : 0 < a) (r y : ℝ) : 0 ≤ a * (y * y) + 2 * t * r * y + t ^ 2 * (r ^ 2 / a) := by
    have := quad (a := r) (r := r ^ 2 / a) h (le_of_eq (by field_simp)) y t; /-> this : 0 ≤ a * y ^ 2 + 2 * r * y * t + r ^ 2 / a * t ^ 2 -/ linarith
  have w x := (Wt_pos b x).le
  --> w : ∀ (x : Cfg × Cfg), 0 ≤ Wt b x
  have i1 : ∑ v ∈ range T.M1, Wt b (T.c1 v) * ∑ s ∈ range 2, ∑ l ∈ range (T.len v),
      T.a2 v s l * (md x (T.c1 v) s l * md x (T.c1 v) s l) ≤ Fd b (T.n + 1) x x := by
    have p ν s l : 0 ≤ 2 * (b.κ l + cnt (2 * l + s) ν) * (md x ν s l * md x ν s l) :=
      mul_nonneg (by have := b.κ_pos l; positivity) (mul_self_nonneg _)
    rw [Fd_eq]
    --> ⊢ … ≤ ∑ ν ∈ full b (T.n + 1), Wt b ν * ∑ s ∈ range 2, ∑ l ∈ range b.p, 2 * (b.κ l + ↑(cnt (2 * l + s) ν)) * (md x ν s l * md x ν s l) + ∑ n ∈ full b (T.n + 1 + 1), Wt b n * (Gam b n * (x n * x n))
    refine le_add_of_le_of_nonneg (le_trans (sum_le_sum fun v hv => ?_) ((transfer T.c1_mem T.c1_inj _).2
      fun ν => mul_nonneg (w _) (sum_nonneg fun _ _ => sum_nonneg fun _ _ => p _ _ _)))
      (sum_nonneg fun n _ => mul_nonneg (w _) (mul_nonneg (add_nonneg (b.gam_nonneg _) (b.gam_nonneg _))
        (mul_self_nonneg _)))
    --> v : ℕ;  hv : v ∈ range T.M1
    --> ⊢ … ≤ Wt b (T.c1 v) * ∑ s ∈ range 2, ∑ l ∈ range b.p, 2 * (b.κ l + ↑(cnt (2 * l + s) (T.c1 v))) * (md x (T.c1 v) s l * md x (T.c1 v) s l)
    simp only [a2, ← cnt_cfg]
    --> ⊢ Wt b (T.c1 v) * ∑ x_1 ∈ range 2, ∑ x_2 ∈ range (T.len v), 2 * (b.κ x_2 + ↑(cnt (2 * x_2 + x_1) (cfg (T.el1 v) T.n))) * (md x (T.c1 v) x_1 x_2 * md x (T.c1 v) x_1 x_2) ≤ …
    exact mul_le_mul_of_nonneg_left (sum_le_sum fun s _ => sum_le_sum_of_subset_of_nonneg
      (range_mono (T.low v (mem_range.1 hv)).1) fun _ _ _ => p _ _ _) (w _)
  have i2 := (transfer T.c1_mem T.c1_inj _).2 fun ν => mul_nonneg (w ν) (mul_self_nonneg (x ν))
  --> i2 : ∑ i ∈ range T.M1, Wt b (T.c1 i) * (x (T.c1 i) * x (T.c1 i)) ≤ ∑ x_1 ∈ full b (T.n + 1), Wt b x_1 * (x x_1 * x x_1)
  have i3 := (transfer T.c_mem T.c_inj _).2 fun ν => mul_nonneg (w ν) (mul_self_nonneg (x ν))
  --> i3 : ∑ i ∈ range T.M, Wt b (T.c i) * (x (T.c i) * x (T.c i)) ≤ ∑ x_1 ∈ full b (T.n + 2), Wt b x_1 * (x x_1 * x x_1)
  rw [← Md_eq] at i2 i3
  --> i2 : ∑ i ∈ range T.M1, Wt b (T.c1 i) * (x (T.c1 i) * x (T.c1 i)) ≤ Md b (T.n + 1) x x
  --> i3 : ∑ i ∈ range T.M, Wt b (T.c i) * (x (T.c i) * x (T.c i)) ≤ Md b (T.n + 2) x x
  let g v q := t * Wt b (T.c1 v) * ((F v q + F v (q + 2)) * x (one q + T.c1 v))
  have j1 : 0 ≤ ∑ v ∈ range T.M1, (α * (Wt b (T.c1 v) * ∑ s ∈ range 2, ∑ l ∈ range (T.len v),
      T.a2 v s l * (md x (T.c1 v) s l * md x (T.c1 v) s l)) +
      β * (Wt b (T.c1 v) * (x (T.c1 v) * x (T.c1 v))) +
      2 * t * (Wt b (T.c1 v) * (∑ s ∈ range 2, ∑ l ∈ range (T.len v),
        T.a2 v s l * T.slope v s l * md x (T.c1 v) s l - 2 * Z * T.tr v * x (T.c1 v))) +
      t ^ 2 * (Wt b (T.c1 v) * ((∑ s ∈ range 2, ∑ l ∈ range (T.len v),
        (T.a2 v s l * T.slope v s l - F v (2 * l + s) + F v (2 * l + s + 2)) ^ 2 / T.a2 v s l) / α +
        (F v 0 + F v 1 - 2 * Z * T.tr v) ^ 2 / β)) +
      ∑ s ∈ range 2, ∑ l ∈ range (T.len v), g v (2 * l + s)) := by
    refine sum_nonneg fun v _ => ?_
    --> v : ℕ;  x✝ : v ∈ range T.M1  ⊢ (long)
    have k s L : 2 * t * (F v s * x (T.c1 v) -
        F v (2 * L + s) * (x (T.c1 v) - ∑ j ∈ range L, x (one (2 * j + s) + T.c1 v))) ≤
        α * ∑ l ∈ range L, T.a2 v s l * (md x (T.c1 v) s l * md x (T.c1 v) s l) +
        2 * t * ∑ l ∈ range L, T.a2 v s l * T.slope v s l * md x (T.c1 v) s l +
        t ^ 2 * (∑ l ∈ range L,
          (T.a2 v s l * T.slope v s l - F v (2 * l + s) + F v (2 * l + s + 2)) ^ 2 / T.a2 v s l) / α +
        t * ∑ l ∈ range L, (F v (2 * l + s) + F v (2 * l + s + 2)) * x (one (2 * l + s) + T.c1 v) := by
      induction L with
      --> ⊢ 2 * t * (F v s * x (T.c1 v) - F v (2 * 0 + s) * (x (T.c1 v) - ∑ j ∈ range 0, x (one (2 * j + s) + T.c1 v))) ≤ α * ∑ l ∈ range 0, … + 2 * t * ∑ l ∈ range 0, … + (t ^ 2 * ∑ l ∈ range 0, …) / α + t * ∑ l ∈ range 0, …
      | zero => simp
      | succ L ih =>
        --> ⊢ 2 * t * (F v s * x (T.c1 v) - F v (2 * (L + 1) + s) * (x (T.c1 v) - ∑ j ∈ range (L + 1), x (one (2 * j + s) + T.c1 v))) ≤ α * ∑ l ∈ range (L + 1), … + 2 * t * ∑ l ∈ range (L + 1), … + (t ^ 2 * ∑ l ∈ range (L + 1), …) / α + t * ∑ l ∈ range (L + 1), …
        have := sq (mul_pos (T.a2_pos v s L) hα)
          (T.a2 v s L * T.slope v s L - F v (2 * L + s) + F v (2 * L + s + 2)) (md x (T.c1 v) s L)
        --> this : 0 ≤ T.a2 v s L * α * (md x (T.c1 v) s L * md x (T.c1 v) s L) + 2 * t * (T.a2 v s L * T.slope v s L - F v (2 * L + s) + F v (2 * L + s + 2)) * md x (T.c1 v) s L + t ^ 2 * ((T.a2 v s L * T.slope v s L - F v (2 * L + s) + F v (2 * L + s + 2)) ^ 2 / (T.a2 v s L * α))
        simp only [sum_range_succ, show 2 * (L + 1) + s = 2 * L + s + 2 by ring]
        rw [← div_div, md] at this
        --> this : 0 ≤ T.a2 v s L * α * ((x (T.c1 v) - ∑ j ∈ range L, x (one (2 * j + s) + T.c1 v) - x (one (2 * L + s) + T.c1 v) / 2) * (x (T.c1 v) - ∑ j ∈ range L, x (one (2 * j + s) + T.c1 v) - x (one (2 * L + s) + T.c1 v) / 2)) + … * (x (T.c1 v) - ∑ j ∈ range L, x (one (2 * j + s) + T.c1 v) - x (one (2 * L + s) + T.c1 v) / 2) + t ^ 2 * (… / T.a2 v s L / α)
        --> ⊢ (long)
        rw [md]
        linear_combination ih + this
    have k0 := k 0 (T.len v)
    have k1 := k 1 (T.len v)
    rw [hF] at k0 k1
    simp only [g, sum_range_succ _ 1, sum_range_one, ← mul_sum]
    linear_combination mul_le_mul_of_nonneg_left (add_le_add (add_le_add k0 k1)
      (sq hβ (F v 0 + F v 1 - 2 * Z * T.tr v) (x (T.c1 v)))) (w (T.c1 v))
  have j2 : ∑ v ∈ range T.M1, ∑ s ∈ range 2, ∑ l ∈ range (T.len v), g v (2 * l + s) ≤
      ∑ i ∈ range T.M, (γ * (Wt b (T.c i) * (x (T.c i) * x (T.c i))) +
        2 * t * (T.C i * (Wt b (T.c i) * (Gam b (T.c i) + e) * x (T.c i))) +
        t ^ 2 / γ * (Wt b (T.c i) * T.bulk e F i ^ 2)) := by
    rw [T.links]
    --> ⊢ (∑ i ∈ range T.M, ∑ t ∈ range (T.n + 1), if occ (T.el i) t (T.el i t) = 0 then g (T.dn i t) (T.el i t) else 0) ≤ …
    refine sum_le_sum fun i hi => ?_
    --> i : ℕ;  hi : i ∈ range T.M  ⊢ (∑ t ∈ range (T.n + 1), …) ≤ … + …
    rw [mem_range] at hi
    --> hi : i < T.M
    calc _ = 2 * t * Wt b (T.c i) * x (T.c i) * ((Gam b (T.c i) + e) * T.C i - T.bulk e F i) := by
          rw [bulk, sub_sub_cancel, mul_sum]
          --> ⊢ … = ∑ i_1 ∈ range (T.n + 1), 2 * t * Wt b (T.c i) * x (T.c i) * if occ (T.el i) i_1 (T.el i i_1) = 0 then (↑(occ (T.el1 (T.dn i i_1)) T.n (T.el i i_1)) + 1) * (2 * b.κ (T.el i i_1 / 2) + ↑(occ (T.el1 (T.dn i i_1)) T.n (T.el i i_1))) / 2 * (F (T.dn i i_1) (T.el i i_1) + F (T.dn i i_1) (T.el i i_1 + 2)) else 0
          refine sum_congr rfl fun a ha => ?_
          --> a : ℕ;  ha : a ∈ range (T.n + 1)
          --> ⊢ (if occ (T.el i) a (T.el i a) = 0 then g (T.dn i a) (T.el i a) else 0) = 2 * t * Wt b (T.c i) * x (T.c i) * if occ (T.el i) a (T.el i a) = 0 then (↑(occ (T.el1 (T.dn i a)) T.n (T.el i a)) + 1) * (2 * b.κ (T.el i a / 2) + ↑(occ (T.el1 (T.dn i a)) T.n (T.el i a))) / 2 * (F (T.dn i a) (T.el i a) + F (T.dn i a) (T.el i a + 2)) else 0
          rw [mem_range] at ha
          --> ha : a < T.n + 1
          have l : T.el i a / 2 < b.p := by have := T.el_lt hi a ha; /-> this : T.el i a < 2 * b.p -/ omega
          have p := b.κ_pos (T.el i a / 2)
          --> p : 0 < b.κ (T.el i a / 2)
          rw [T.c_dn hi ha, ← cnt_cfg (T.el1 _), ← c1]
          --> ⊢ … = 2 * t * Wt b (one (T.el i a) + T.c1 (T.dn i a)) * x (one (T.el i a) + T.c1 (T.dn i a)) * if occ (T.el i) a (T.el i a) = 0 then (↑(cnt (T.el i a) (T.c1 (T.dn i a))) + 1) * (2 * b.κ (T.el i a / 2) + ↑(cnt (T.el i a) (T.c1 (T.dn i a)))) / 2 * … else 0
          simp only [g]
          generalize x _ = y
          --> y : ℝ
          --> ⊢ (if occ (T.el i) a (T.el i a) = 0 then t * Wt b (T.c1 (T.dn i a)) * (… * y) else 0) = 2 * t * Wt b (one (T.el i a) + T.c1 (T.dn i a)) * y * if occ (T.el i) a (T.el i a) = 0 then (↑(cnt (T.el i a) (T.c1 (T.dn i a))) + 1) * (2 * b.κ (T.el i a / 2) + ↑(cnt (T.el i a) (T.c1 (T.dn i a)))) / 2 * (F (T.dn i a) (T.el i a) + F (T.dn i a) (T.el i a + 2)) else 0
          simp only [one, cnt, Wt]
          split_ifs <;> simp only [Prod.fst_add, Prod.snd_add, zero_add, Multiset.singleton_add,
            b.wt_cons l, mul_zero] <;> field_simp
      _ ≤ _ := by linear_combination mul_nonneg (w (T.c i)) (sq hγ (T.bulk e F i) (x (T.c i)))
  simp only [sum_add_distrib, ← mul_sum] at j1 j2
  --> j2 : … ≤ γ * ∑ i ∈ range T.M, Wt b (T.c i) * (x (T.c i) * x (T.c i)) + 2 * t * ∑ i ∈ range T.M, T.C i * … + t ^ 2 / γ * ∑ i ∈ range T.M, Wt b (T.c i) * T.bulk e F i ^ 2
  rw [Hd_eq, cost]
  linear_combination j1 + j2 + α * i1 + β * i2 + γ * i3

/-- The lower bound. -/
theorem stable {k0 Z e Z' e' Q θ lam X Y} (g : Gap (T.n + 1) k0 Z' e' Q θ lam X Y)
    (h0 : 0 < α) (h1 : α < 1) (h2 : 0 < β) (h3 : 0 < γ) (hZ : Z' = (Z + β / 2) / (1 - α))
    (he : e' = (e - γ) / (1 - α)) (hF : ∀ v s, F v (2 * T.len v + s) = 0)
    (small : T.form Z e < γ * T.mass) (big : T.cost Z e α β γ F ≤ T.form Z e) : Stable T.n Z e := by
  have := (sub_pos.2 h1).ne'
  --> this : 1 - α ≠ 0
  have e2 : 2 * ((1 - α) * Z' - Z) = β := by rw [hZ]; field_simp; /-> ⊢ 2 * Z + β - 2 * Z = β -/ ring
  have e3 : e - (1 - α) * e' = γ := by rw [he]; field_simp; /-> ⊢ e - (e - γ) = γ -/ ring
  refine stable_of_sectors (b := b) fun χ => temple g T.continuous h0.le h1.le (e2 ▸ h2.le) (e3 ▸ h3.le)
    (by rwa [e3, form_eq, mass_eq]) fun x t => ?_
  --> χ : ℕ → Sp (T.n + 1) → ℝ;  x : Co;  t : ℝ
  --> ⊢ 0 ≤ α * Fd b (T.n + 1) x x + 2 * ((1 - α) * Z' - Z) * Md b (T.n + 1) x x + (e - (1 - α) * e') * Md b (T.n + 1 + 1) x x + t * (2 * Hd b (T.n + 1) Z e T.co x) + t ^ 2 * Hd b (T.n + 1) Z e T.co T.co
  rw [e2, e3, form_eq]
  --> ⊢ 0 ≤ α * Fd b (T.n + 1) x x + β * Md b (T.n + 1) x x + γ * Md b (T.n + 1 + 1) x x + t * (2 * Hd b (T.n + 1) Z e T.co x) + t ^ 2 * T.form Z e
  exact (T.residual Z e h0 h2 h3 hF x t).trans (by gcongr)

/-- The upper bound. -/
theorem unstable {Z e} (h : T.form Z e < 0) : ¬Stable T.n Z e := fun H => by
  --> ⊢ False
  have := H.sectors T.continuous.adm
  --> this : 0 ≤ Hf Z e (trial b (T.n + 1) T.co)
  rw [T.continuous.energy, form_eq] at this; /-> this : 0 ≤ T.form Z e -/ linarith

end Tables
end Atom
end

/-! ## Reading the numerical facts -/
namespace Atom
open Finset Numerics

lemma gap_facts (h1 : X N = 0 ∧ Y 0 = 0)
    (h2 : ∀ k < N + 1, Q k 0 = 0 ∧ 0 ≤ lam k ∧ lam (N-k) = lam k ∧ Chain (Q k) (theta k) (lam k) k ∧
      Atom.depth (Q k) k + Atom.depth (Q (N-k)) (N-k) - eg ≤ lam k ∧
      (k = k0 ∨ Atom.depth (Q k) k + Atom.depth (Q (N-k)) (N-k) - eg ≤ X k + Y k))
    (h3 : ∀ k < N, 0 ≤ spare k (n - k) ∧ psd 4 fun i j => wall k (n - k) i j) :
    Gap N k0 Zg eg Q theta lam X Y := by
  refine ⟨h1, h2, fun k m h => ?_⟩
  --> k m : ℕ;  h : k + m + 1 = N  ⊢ (long)
  have hN : N = n + 1 := rfl
  obtain ⟨s, w⟩ := h3 k (by omega)
  --> s : 0 ≤ spare k (n - k);  w : psd 4 fun i j => wall k (n - k) i j  ⊢ (long)
  rw [show n - k = m by omega] at s w
  --> s : 0 ≤ spare k m;  w : psd 4 fun i j => wall k m i j  ⊢ (long)
  refine ⟨s, fun b b' c c' => ⟨inverse k m 0 * b + inverse k m 1 * b',
    inverse k m 1 * b + inverse k m 2 * b', ?_⟩⟩
  --> b b' c c' : ℝ  ⊢ (long)
  have e1 a b m : Atom.gram (Q a) (Q b) m = Numerics.gram a b m := rfl
  have e2 k : Atom.norm2 N Q k = Numerics.norm2 k := rfl
  refine (w fun i => if i = 0 then b else if i = 1 then b' else if i = 2 then c else c').trans_eq ?_
  simp [e1, e2, sum_range_succ, wall, unit, spare]
  ring

end Atom

namespace Atom
open Finset Numerics

theorem bounds (f : Facts) : Stable n Z (-2 * lower) ∧ ¬Stable n Z (-2 * upper) := by
  obtain ⟨g, f1, f2, f3, f4, f5, f6, f7, f8, -⟩ := f
  --> f1 : ∀ v < M1, finish (walk v n) = v
  --> f2 : ∀ v < M1, length v ≤ p ∧ ∀ t < n, el1 v t < 2 * p ∧ el1 v t ≤ el1 v (t - 1)
  --> f3 : ∀ v < M1, ∀ q < 2 * length v, raised v q (up v q) (place v q) = 1
  --> f4 : ∀ i < M, ∀ t < n + 1, lowered i t (dn i t) (el i t) = 1
  --> f5 : ∀ v < M1, ∑ j ∈ range (length v), C (up v (2 * j + 1)) = tr v
  --> f6 : cost ≤ Numerics.energy + shift * Numerics.mass
  --> f7 : Numerics.energy + shift * Numerics.mass < gamma * Numerics.mass
  --> f8 : Numerics.energy + -2 * upper * Numerics.mass < 0
  have g := gap_facts g.1 g.2.1 g.2.2
  --> g : Gap N k0 Zg eg Q theta lam X Y
  have pass {p : Prop} {d : Decidable p} (h : (if p then 1 else 0 : ℕ) = 1) : p := by simpa using h
  let b : Modes := ⟨p, kappa, 1 / 2048, by norm_num, fun j => by
    --> j : ℕ  ⊢ 1 / 2048 < kappa j
    unfold kappa; /-> ⊢ 1 / 2048 < (↑(pole j) + 1) / 1024 -/ linarith [(pole j).cast_nonneg (α := ℝ)]⟩
  have inj v (hv : v < M1) w (hw : w < M1) (e : ∀ t < n, el1 v t = el1 w t) : v = w := by
    have k t (ht : t ≤ n) : walk v t = walk w t := by
      induction t with
      --> ht : 0 ≤ n  ⊢ walk v 0 = walk w 0
      | zero => rw [walk, walk.eq_1 w, if_pos rfl, if_pos rfl]
      --> ih : t ≤ n → walk v t = walk w t;  ht : t + 1 ≤ n  ⊢ walk v (t + 1) = walk w (t + 1)
      | succ t ih => rw [walk, walk.eq_1 w, Nat.add_sub_cancel, ih (by omega), e t ht]
    rw [← f1 v hv, k n le_rfl, f1 w hw]
  let T : Tables b := ⟨n, M, M1, el, el1, up, dn, length, C, inj, f2,
    fun v hv q hq => ⟨place v q, pass (f3 v hv q hq)⟩, fun i hi t ht => pass (f4 i hi t ht), f5⟩
  have w i (hi : i ∈ range M) : Wt b (T.c i) = weight i :=
    (cfg_spec b (T.el_lt (mem_range.1 hi))).2.1.trans (one_div _).symm
  have c i (hi : i ∈ range M) : Gam b (T.c i) = contact i := (cfg_spec b (T.el_lt (mem_range.1 hi))).2.2
  have w1 v (hv : v ∈ range M1) : Wt b (T.c1 v) = weight1 v :=
    (cfg_spec b (T.el1_lt (mem_range.1 hv))).2.1.trans (one_div _).symm
  have s : T.slope = Numerics.slope := by
    have h (x : ℝ) : x / 2 = x * 0.5 := by ring
    ext v s l; rw [Tables.slope, h]; /-> v s l : ℕ  ⊢ ∑ j ∈ range (T.len v - l), T.C (T.up v (2 * (l + j) + s)) - T.C (T.up v (2 * l + s)) * 0.5 = Numerics.slope v s l -/ rfl
  have m : T.mass = Numerics.mass := sum_congr rfl fun i hi => by rw [w i hi]
  have e x : T.form Z x = Numerics.energy + x * Numerics.mass := by
    rw [Tables.form, m, Numerics.energy]
    exact congrArg (· + _) (congrArg₂ (· + ·) (sum_congr rfl fun v hv => by rw [w1 v hv, s]; /-> v : ℕ;  hv : v ∈ range M1  ⊢ weight1 v * (∑ s ∈ range 2, ∑ l ∈ range (T.len v), T.a2 v s l * Numerics.slope v s l ^ 2 - 2 * Z * T.tr v ^ 2) = weight1 v * (∑ s ∈ range 2, ∑ l ∈ range (length v), dressed l (occ1 v n (2 * l + s)) * Numerics.slope v s l ^ 2 - 2 * Z * tr v ^ 2) -/ rfl)
      (sum_congr rfl fun i hi => by rw [w i hi, c i hi]))
  have r : T.cost Z shift alpha beta gamma F = cost := by
    rw [Tables.cost, cost]
    exact congrArg₂ (· + ·) (sum_congr rfl fun v hv => by rw [w1 v hv, s]; /-> v : ℕ;  hv : v ∈ range M1  ⊢ weight1 v * ((∑ s ∈ range 2, ∑ l ∈ range (T.len v), (T.a2 v s l * Numerics.slope v s l - F v (2 * l + s) + F v (2 * l + s + 2)) ^ 2 / T.a2 v s l) / alpha + (F v 0 + F v 1 - 2 * Z * T.tr v) ^ 2 / beta) = weight1 v * ((∑ s ∈ range 2, ∑ l ∈ range (length v), mismatch v s l (dressed l (occ1 v n (2 * l + s)))) / alpha + (F v 0 + F v 1 - 2 * Z * tr v) ^ 2 / beta) -/ rfl)
      (congrArg (· / _) (sum_congr rfl fun i hi => by rw [w i hi, Tables.bulk, c i hi]; /-> i : ℕ;  hi : i ∈ range M  ⊢ weight i * ((contact i + shift) * T.C i - ∑ t ∈ range (T.n + 1), if occ (T.el i) t (T.el i t) = 0 then (↑(occ (T.el1 (T.dn i t)) T.n (T.el i t)) + 1) * (2 * b.κ (T.el i t / 2) + ↑(occ (T.el1 (T.dn i t)) T.n (T.el i t))) / 2 * (F (T.dn i t) (T.el i t) + F (T.dn i t) (T.el i t + 2)) else 0) ^ 2 = weight i * bulk i ^ 2 -/ rfl))
  exact ⟨T.stable (α := alpha) (β := beta) (γ := gamma) (F := F) (Z := Z) (e := shift) g
    (by norm_num [alpha]) (by norm_num [alpha]) (by norm_num [beta]) (by norm_num [gamma]) rfl rfl
    (fun v s => if_neg (Nat.not_lt.2 (Nat.le_add_right _ _))) (by rw [e, m]; /-> ⊢ Numerics.energy + shift * Numerics.mass < gamma * Numerics.mass -/ exact f7)
    (by rw [r, e]; exact f6), T.unstable ((e _).trans_lt f8)⟩

end Atom

theorem claim_iff (bound : ℝ) : Claim bound ↔ Atom.Stable Numerics.n Numerics.Z (-2 * bound) := by
  have h : Numerics.n + 1 = electrons := rfl
  have z : Numerics.Z = charge := by norm_num [Numerics.Z, charge]
  rw [Atom.stable_iff, z]
  --> ⊢ Claim bound ↔ ∀ (ψ : (Fin (Numerics.n + 1) → ℝ) → ℝ), ContDiff ℝ (↑⊤) ψ → HasCompactSupport ψ → bound * ∫ (z : Fin (Numerics.n + 1) → ℝ), ψ z ^ 2 ≤ kinetic ψ - charge * atNucleus ψ + repulsion ψ
  refine ⟨fun c => c _ h, fun c k hk => ?_⟩
  --> c : ∀ (ψ : (Fin (Numerics.n + 1) → ℝ) → ℝ), ContDiff ℝ (↑⊤) ψ → HasCompactSupport ψ → bound * ∫ (z : Fin (Numerics.n + 1) → ℝ), ψ z ^ 2 ≤ kinetic ψ - charge * atNucleus ψ + repulsion ψ
  --> k : ℕ;  hk : k + 1 = electrons
  --> ⊢ ∀ (ψ : (Fin (k + 1) → ℝ) → ℝ), ContDiff ℝ (↑⊤) ψ → HasCompactSupport ψ → bound * ∫ (z : Fin (k + 1) → ℝ), ψ z ^ 2 ≤ …
  obtain rfl : k = Numerics.n := Nat.add_right_cancel (hk.trans h.symm)
  --> ⊢ ∀ (ψ : (Fin (Numerics.n + 1) → ℝ) → ℝ), ContDiff ℝ (↑⊤) ψ → HasCompactSupport ψ → bound * ∫ (z : Fin (Numerics.n + 1) → ℝ), ψ z ^ 2 ≤ …
  exact c

theorem main : Facts → Claim (-162.3606901590284403325977489655) ∧ ¬Claim (-162.3606901590284403325977434084) :=
  fun f => ⟨(claim_iff Numerics.lower).2 (Atom.bounds f).1,
    mt (claim_iff Numerics.upper).1 (Atom.bounds f).2⟩
```
